# Two isomers of AlBeLiH: bounds proved in Lean

## Problem

I want rigorous lower and upper bounds on the ground-state energy of AlBeLiH at a geometry A minus that at a geometry B, in hartree. The Hamiltonian is the nonrelativistic Coulomb one, with fixed point nuclei, and each energy includes their repulsion. The Lean file below gives their positions in bohr. Each energy is the infimum over states of every spin.

## Result

The exact value is between -9.7741 and 9.8630.

## The claim in Lean 4

```lean
import Mathlib

open MeasureTheory

abbrev Space := EuclideanSpace ℝ (Fin 3)

/-- `N` quantum particles: their masses, their potential energy, and a condition on their wave function. -/
structure Particles (N : ℕ) where
  mass : Fin N → ℝ
  potential : (Fin N → Space) → ℝ
  Allowed : ((Fin N → Space) → ℝ) → Prop

def Particles.IsState {N : ℕ} (S : Particles N) (ψ : (Fin N → Space) → ℝ) : Prop :=
  ContDiff ℝ (⊤ : ℕ∞) ψ ∧ HasCompactSupport ψ ∧ S.Allowed ψ ∧ ∫ x, ψ x ^ 2 = 1

noncomputable def kinetic {N : ℕ} (mass : Fin N → ℝ) (ψ : (Fin N → Space) → ℝ)
    (x : Fin N → Space) : ℝ :=
  ∑ i, ∑ k, fderiv ℝ ψ x (Pi.single i (EuclideanSpace.single k 1)) ^ 2 / (2 * mass i)

noncomputable def Particles.energy {N : ℕ} (S : Particles N) (ψ : (Fin N → Space) → ℝ) : ℝ :=
  ∫ x, (kinetic S.mass ψ x + S.potential x * ψ x ^ 2)

noncomputable def Particles.groundEnergy {N : ℕ} (S : Particles N) : ℝ :=
  sInf (S.energy '' {ψ | S.IsState ψ})

/-- The Pauli principle for electrons, of which the first `up` have spin up and the rest spin down. -/
def Pauli {N : ℕ} (up : ℕ) (ψ : (Fin N → Space) → ℝ) : Prop :=
  ∀ i j : Fin N, i ≠ j → (i.val < up ↔ j.val < up) → ∀ x, ψ (x ∘ Equiv.swap i j) = -ψ x

/-- The Coulomb energy of electrons at `x`, among nuclei given as (charge, position). -/
noncomputable def coulomb {N : ℕ} (nuclei : List (ℝ × Space)) (x : Fin N → Space) : ℝ :=
  ∑ i, ((∑ j ∈ Finset.Iio i, 1 / ‖x i - x j‖) - (nuclei.map fun n => n.1 / ‖x i - n.2‖).sum)

/-- The Coulomb repulsion of the nuclei, with each pair counted once. -/
noncomputable def nuclearRepulsion : List (ℝ × Space) → ℝ
  | [] => 0
  | n :: rest => (rest.map fun m => n.1 * m.1 / ‖n.2 - m.2‖).sum + nuclearRepulsion rest

/-- `N` electrons, `up` of them with spin up, among fixed nuclei. -/
noncomputable def molecule (N up : ℕ) (nuclei : List (ℝ × Space)) : Particles N where
  mass _ := 1
  potential x := coulomb nuclei x + nuclearRepulsion nuclei
  Allowed := Pauli up

/-- The same particles, with a further condition on their wave function. -/
def Particles.restrict {N : ℕ} (S : Particles N) (P : ((Fin N → Space) → ℝ) → Prop) : Particles N :=
  { S with Allowed := fun ψ => S.Allowed ψ ∧ P ψ }

/-- The same particles, with `V` added to their potential energy. -/
def Particles.perturb {N : ℕ} (S : Particles N) (V : (Fin N → Space) → ℝ) : Particles N :=
  { S with potential := fun x => S.potential x + V x }

/-- The energy levels, by the min-max principle. They are counted from 0, with multiplicity. -/
noncomputable def Particles.level {N : ℕ} (S : Particles N) (k : ℕ) : ℝ :=
  sInf {E | ∃ ψ : Fin (k + 1) → (Fin N → Space) → ℝ, ∀ c : Fin (k + 1) → ℝ, ∑ a, c a ^ 2 = 1 →
    S.IsState (∑ a, c a • ψ a) ∧ S.energy (∑ a, c a • ψ a) ≤ E}

noncomputable def mean {N : ℕ} (f ψ : (Fin N → Space) → ℝ) : ℝ :=
  ∫ x, f x * ψ x ^ 2

/-- The value of `A` in the ground state, or its least value if there are several: the lower limit of
`A ψ` as the energy of `ψ` tends to the lowest. -/
noncomputable def Particles.groundValue {N : ℕ} (S : Particles N) (A : ((Fin N → Space) → ℝ) → ℝ) : ℝ :=
  sSup {a | ∃ ε > 0, ∀ ψ, S.IsState ψ → S.energy ψ ≤ S.groundEnergy + ε → a ≤ A ψ}

noncomputable def geometryA : List (ℝ × Space) :=
  [(3, !₂[0.041, -2.361, -3.306]), (13, !₂[-0.009, -0.113, 1.793]), (4, !₂[0.064, 1.928, -2.193]),
   (1, !₂[-0.256, 0.839, -4.622])]

noncomputable def geometryB : List (ℝ × Space) :=
  [(3, !₂[-3.193, -2.504, 0]), (4, !₂[-2.685, 2.303, 0]), (13, !₂[1.252, -0.21, 0]),
   (1, !₂[4.037, 1.033, 0])]

noncomputable def quantity : ℝ :=
  (molecule 21 11 geometryA).groundEnergy
    - (molecule 21 11 geometryB).groundEnergy

def Claim (bound : ℝ) : Prop :=
  bound ≤ quantity
```

## Numerical facts

These assertions were checked in ball arithmetic. The proof assumes them, as the proposition `Facts` about exact real numbers, with their definitions in the namespace `Numerics`. A body of `...` stands for an array in the certificate.

```python
# Left out here: 65 repetitive lines, which define qm_gauss_derivative, qm_gauss_coefficient, qm_boys_down, qm_hermite_coulomb, qm_expansion, qm_product, qm_overlap, qm_slopes, qm_triple, nM, nL.

def nK(a: Nat) -> Nat: ...
def nF(a: Nat, l: Nat) -> Nat: ...
def mM() -> Nat: ...
def mK() -> Nat: ...
def nA() -> Nat: ...
def rr(a: Nat, i: Nat) -> Real: ...
def bas(a: Nat, i: Nat, j: Nat) -> Real: ...
def bix(a: Nat, i: Nat) -> Nat: ...
def cof(t: Nat, a: Nat, k: Nat, l: Nat, j: Nat) -> Real: ...
def csh(a: Nat, k: Nat, l: Nat) -> Real: ...
def alp(a: Nat, k: Nat) -> Real: ...
def tau(a: Nat, k: Nat) -> Real: ...
def lam(a: Nat, k: Nat) -> Real: ...
def prof(t: Nat, a: Nat, i: Nat) -> Real: ...
def ee(a: Nat, i: Nat) -> Real: ...
def the(a: Nat, i: Nat) -> Real: ...
def fil(a: Nat, k: Nat, l: Nat, i: Nat) -> Real: ...
def qq(a: Nat, j: Nat) -> Real: ...
def vv(j: Nat) -> Real: ...
def ww(G: Nat) -> Real: ...
def tt(k: Nat) -> Real: ...
def dd(k: Nat) -> Real: ...
def ZZ(b: Nat) -> Real:
    return real(3) if b == 0 else real(13) if b == 1 else real(4) if b == 2 else real(1) if b == 3 else real(3) if b == 4 else real(4) if b == 5 else real(13) if b == 6 else real(1)
def pick(k: Nat, x: Real, y: Real, z: Real) -> Real:
    return x if k == 0 else y if k == 1 else z
def XX(b: Nat, k: Nat) -> Real:
    return pick(k,0.041,-2.361,-3.306) if b == 0 else pick(k,-0.009,-0.113,1.793) if b == 1 else pick(k,0.064,1.928,-2.193) if b == 2 else pick(k,-0.256,0.839,-4.622) if b == 3 else pick(k,-3.193,-2.504,0) if b == 4 else pick(k,-2.685,2.303,0) if b == 5 else pick(k,1.252,-0.21,0) if b == 6 else pick(k,4.037,1.033,0)
@table(22)
def kap(l: Nat) -> Real:
    return (2*real(l)+1)/(4*pi)
def XM(d: Nat, c: Nat) -> Real:
    return ((real(d)+1)/(2*real(d)+1) if c == d+1 else 0) + (real(d)/(2*real(d)+1) if c == d-1 else 0)
@table(11,11,22)
def CG(a: Nat, b: Nat, c: Nat) -> Real:
    return (real(1) if c == b else 0) if a == 0 else ((2*real(a)-1)*sum(CG(a-1,b,d)*XM(d,c) for d in range(a+b)) - (real(a)-1)*CG(a-2,b,c))/a
@table(11,11,22)
def TG(a: Nat, b: Nat, c: Nat) -> Real:
    return kap(a)*kap(b)*CG(a,b,c)/kap(c)
@table(8,mM())
def vol(a: Nat, i: Nat) -> Real:
    return (rr(a,i+1)**3-rr(a,i)**3)/3
def spl(t: Nat, a: Nat, k: Nat, l: Nat, i: Nat) -> Real:
    return sum(cof(t,a,k,l,bix(a,i)+j)*bas(a,i,j) for j in range(4)) if i < nM(a) else 0
@table(8,mK(),11,mM())
def gg(a: Nat, k: Nat, l: Nat, i: Nat) -> Real:
    return spl(0,a,k,l,i)-csh(a,k,l)
@table(8,mK())
def nf(a: Nat, k: Nat) -> Real:
    return sum(kap(l)*sum(vol(a,i)*(spl(1,a,k,l,i)*spl(1,a,k,l,i)) for i in range(nM(a))) for l in range(2))
@table(8,mK(),2,mM())
def ff(a: Nat, k: Nat, l: Nat, i: Nat) -> Real:
    return spl(1,a,k,l,i)/sqrt(nf(a,k))
@table(8,mK())
def ov(a: Nat, k: Nat) -> Real:
    return sum(kap(l)*sum(vol(a,i)*(ff(a,k,l,i)*spl(2,a,k,l,i)) for i in range(nM(a))) for l in range(2))
def u1(a: Nat, k: Nat, l: Nat, i: Nat) -> Real:
    return spl(2,a,k,l,i)-(ov(a,k)*ff(a,k,l,i) if l < 2 else 0)
@table(8,mK())
def nu(a: Nat, k: Nat) -> Real:
    return sum(kap(l)*sum(vol(a,i)*(u1(a,k,l,i)*u1(a,k,l,i)) for i in range(nM(a))) for l in range(nL(a)))
@table(8,mK(),11,mM())
def uu(a: Nat, k: Nat, l: Nat, i: Nat) -> Real:
    return u1(a,k,l,i)/sqrt(nu(a,k))
def m1(a: Nat, k: Nat) -> Real:
    return (1/tau(a,k)-tau(a,k)+2)*lam(a,k)-1
def m2(a: Nat, k: Nat) -> Real:
    return (1/tau(a,k)-tau(a,k)+2)*(1-lam(a,k))-1
def gu(a: Nat, k: Nat, l: Nat, i: Nat) -> Real:
    return sum(gg(a,k,b,i)*uu(a,k,c,i)*TG(b,c,l) for b in range(nL(a)) for c in range(nL(a)))
def gf(a: Nat, k: Nat, l: Nat, i: Nat) -> Real:
    return sum(gg(a,k,b,i)*ff(a,k,c,i)*TG(b,c,l) for b in range(nL(a)) for c in range(2))
def mus(a: Nat, j: Nat) -> Real:
    return 1/sqrt(ww(a//4)+vv(j))
def slo(a: Nat, i: Nat, j: Nat) -> Real:
    return (erf(mus(a,j)*rr(a,i+1))-erf(mus(a,j)*rr(a,i)))/(rr(a,i+1)-rr(a,i)) if i < nM(a) else 0
def A0(a: Nat, i: Nat) -> Real:
    return sum(qq(a,j)*slo(a,i,j) for j in range(8)) + (real(1000) if i == 0 else 0)
@table(8,mM())
def Z0(a: Nat, i: Nat) -> Real:
    return 0 if i == 0 else ZZ(a)-sum(qq(a,j)*(erf(mus(a,j)*rr(a,i))-slo(a,i,j)*rr(a,i)) for j in range(8))
@table(8,mM(),11,mK())
def gT(a: Nat, i: Nat, l: Nat, k: Nat) -> Real:
    return gg(a,k,l,i)
def KL(a: Nat, i: Nat, j: Nat, l: Nat) -> Real:
    return kap(l)*sum(gT(a,i,l,k)*gT(a,j,l,k) for k in range(nK(a)))
@table(8,mM())
def A1(a: Nat, i: Nat) -> Real:
    return A0(a,i)+prof(2,a,i)-20*ee(a,i)-sum(KL(a,i,i,l) for l in range(nL(a)))/2
def vlo(A: Real, Z: Real, c: Real, a: Real, b: Real) -> Real:
    return A-max(Z/a,Z/b)+c/b**2
def vhi(A: Real, Z: Real, c: Real, a: Real, b: Real) -> Real:
    return A-min(Z/a,Z/b)+c/a**2
def cw(A: Real, Z: Real, c: Real, a: Real, b: Real, t: Real) -> Real:
    return t*vlo(A,Z,c,a,b)*((b**3-a**3)/3)+(1-t)*(A*((b**3-a**3)/3)-Z*((b**2-a**2)/2)+c*(b-a))
def ce(A: Real, Z: Real, c: Real, a: Real, b: Real, t: Real) -> Real:
    return max(0,(vhi(A,Z,c,a,b)-vlo(A,Z,c,a,b))*(1/t-1)-vlo(A,Z,c,a,b))*((b**3-a**3)/3*(1/a-1/b))
def cb(a: Real, b: Real) -> Real:
    return ((b**2-a**2)/2-a**3*(1/a-1/b))/(b**3-a**3)
def cen(a: Nat, l: Nat, i: Nat) -> Real:
    return prof(0,a,i)*(real(l)*(real(l)+1))/2
def wd(a: Nat, l: Nat, i: Nat) -> Real:
    return A1(a,0)*vol(a,0) if i == 0 else cw(A1(a,i),Z0(a,i),cen(a,l,i),rr(a,i),rr(a,i+1),the(a,i))
def kk(a: Nat, l: Nat, i: Nat) -> Real:
    return prof(0,a,i)/2-ce(A1(a,i),Z0(a,i),cen(a,l,i),rr(a,i),rr(a,i+1),the(a,i))
def ka(a: Nat, l: Nat, i: Nat) -> Real:
    return 0 if i == 0 else kk(a,l,i)/(-cb(rr(a,i+1),rr(a,i)))
def kb(a: Nat, l: Nat, i: Nat) -> Real:
    return 0 if i == 0 else kk(a,l,i)/cb(rr(a,i),rr(a,i+1))
def kc(a: Nat, l: Nat, i: Nat) -> Real:
    return kb(a,l,i)*ka(a,l,i+1)/(kb(a,l,i)+ka(a,l,i+1))
def tri(a: Nat, l: Nat, i: Nat, j: Nat) -> Real:
    return (wd(a,l,i)+(kc(a,l,i) if i+1 < nM(a) else 0)+(0 if i == 0 else kc(a,l,i-1)) if i == j else 0) - (2*kc(a,l,i) if j == i+1 else 0)
@table(8,11,mM(),mK())
def tU(a: Nat, l: Nat, i: Nat, k: Nat) -> Real:
    return vol(a,i)*uu(a,k,l,i)
@table(8,11,mM(),mK())
def tV(a: Nat, l: Nat, i: Nat, k: Nat) -> Real:
    return vol(a,i)*(alp(a,k)*gf(a,k,l,i)+alp(a,k)**2/2*m2(a,k)*uu(a,k,l,i))
@table(8,2,mM(),mK())
def tF(a: Nat, l: Nat, i: Nat, k: Nat) -> Real:
    return vol(a,i)*ff(a,k,l,i)
@table(8,2,mM(),mK())
def tG(a: Nat, l: Nat, i: Nat, k: Nat) -> Real:
    return vol(a,i)*(alp(a,k)*gu(a,k,l,i)+alp(a,k)**2/2*m1(a,k)*ff(a,k,l,i))
def tH(a: Nat, l: Nat, i: Nat, k: Nat) -> Real:
    return vol(a,i)*fil(a,k,l,i)
def cost(a: Nat) -> Real:
    return sum(4*pi*(alp(a,k)**2*(1+tau(a,k)+m1(a,k))) for k in range(nK(a)))+sum((2*real(l)+1)*sum(2*sum(vol(a,i)*(fil(a,k,l,i)*fil(a,k,l,i)) for i in range(nM(a))) for k in range(nF(a,l))) for l in range(nL(a)))
def tm(k: Nat) -> Real:
    return (tt(k)+tt(k+1))/2
def th(k: Nat) -> Real:
    return (tt(k+1)-tt(k))/2
@table(nA(),11,13)
def PC(k: Nat, l: Nat, n: Nat) -> Real:
    return (real(1) if n == 0 else 0) if l == 0 else ((2*real(l)-1)*(tm(k)*PC(k,l-1,n)+th(k)*(0 if n == 0 else PC(k,l-1,n-1)))-(real(l)-1)*PC(k,l-2,n))/l
@table(nA(),11)
def PE(k: Nat, l: Nat) -> Real:
    return sum(abs(PC(k,l,n+3)) for n in range(10))
def PM(l: Nat) -> Real: ...
def mu(G: Nat) -> Real:
    return 1/sqrt(ww(G)+ww(G))
def Bf(m: Real, d: Real) -> Real:
    return ((1-erf(m*d))/d**3+2/sqrt(pi)*m*exp(-(m*d)**2)/d**2)/2
@table(2,2048)
def WB(G: Nat, n: Nat) -> Real:
    return Bf(mu(G),dd(n))
@table(2,2048)
def WA(G: Nat, n: Nat) -> Real:
    return (1-erf(mu(G)*dd(n)))/dd(n)+WB(G,n)*dd(n)**2
def dN(n: Nat) -> Nat: ...
def rN(a: Nat, i: Nat) -> Nat: ...
def tN(k: Nat) -> Nat: ...
def look(n: Nat, s: Nat, b: Nat, x: Nat) -> Nat:
    return b if n == 0 else look(n-1,s//2,b if x < dN(b+s) else b+s,x)
def wix(a: Nat, i: Nat, j: Nat, k: Nat) -> Nat:
    return look(11,1024,0,(rN(a,i+1)-rN(a,j))*(rN(a,i+1)-rN(a,j))*10000+rN(a,i+1)*rN(a,j+1)*tN(k)) % 2048
@table(nA()+1)
def t2(k: Nat) -> Real:
    return 2*(1-tt(k))
def ends(c: Real, s: Real, b: Real, k: Nat) -> Nat:
    return 1 if b*t2(k)-s <= c and b*t2(k+1)+s <= c else 0
def KC(a: Nat, i: Nat, j: Nat) -> Nat:
    @table(nL(a))
    def K(l: Nat) -> Real:
        return KL(a,i,j,l)
    e = ee(a,i)+ee(a,j)-sum(abs(K(l))*PM(l) for l in range(nL(a)))
    m = (prof(1,a,i)+prof(1,a,j))/2 if i < nM(a) else 0
    g = (rr(a,i+1)-rr(a,j))**2
    p = m*(rr(a,i+1)*rr(a,j+1))
    def one(k: Nat, n: Nat) -> Nat:
        return 1 if 0 < ends(e+m*(WA(a//4,n)-WB(a//4,n)*g)-sum(K(l)*PC(k,l,0) for l in range(nL(a)))-max(0,sum(K(l)*PC(k,l,2) for l in range(nL(a)))),sum(K(l)*PC(k,l,1) for l in range(nL(a))),p*WB(a//4,n),k) else 0
    return 1 if all(0 < one(k,wix(a,i,j,k)) for k in range(nA())) else 0
def gh() -> Real: ...
def gO(G: Nat, k: Nat) -> Real: ...
def gn(G: Nat, k: Nat) -> Nat: ...
def gD(a: Nat, k: Nat, i: Nat) -> Nat: ...
def gF(a: Nat, n: Nat, t: Nat) -> Nat: ...
def gS(t: Nat, G: Nat) -> Nat: ...
@table(25601)
def dlo(n: Nat) -> Real:
    return sqrt(real(n)/400)-0.867*gh()
@table(25601)
def dhi(n: Nat) -> Real:
    return sqrt((real(n)+3)/400)+0.867*gh()
def gI(a: Nat, i: Nat, j: Nat, k: Nat) -> Nat:
    return min(gD(a,0,i)+gD(a,1,j)+gD(a,2,k),25600)
def g1(G: Nat, t: Nat, a: Nat, b: Nat, c: Nat, d: Nat) -> Nat:
    return 1 if gF(4*G+0,a,t)+gF(4*G+1,b,t)+gF(4*G+2,c,t)+gF(4*G+3,d,t) <= gS(t,G) else 0
def g3(G: Nat, a: Nat, b: Nat, c: Nat, d: Nat) -> Nat:
    return 1 if 0 < g1(G,0,a,b,c,d) and 0 < g1(G,1,a,b,c,d) and 0 < g1(G,2,a,b,c,d) else 0
assert all(rr(a,0) == 0 and 0 < nM(a) and 2 <= nL(a) and nL(a) <= 11 and 0 <= A1(a,0) and 0 <= A1(a,nM(a)) and Z0(a,nM(a)) <= A1(a,nM(a))*rr(a,nM(a)) and rr(a,1) <= 0.000000005 and ZZ(a) <= 13 for a in range(8))
assert all(rr(a,i) < rr(a,i+1) and 0 < the(a,i) and the(a,i) <= 1 for a in range(8) for i in range(nM(a)))
assert all(0 <= prof(0,a,i) and 0 <= prof(1,a,i) for a in range(8) for i in range(nM(a)+1))
assert all(0 < nf(a,k) and 0 < nu(a,k) and 0 < tau(a,k) and tau(a,k) <= 2 and 0 <= lam(a,k) and lam(a,k) <= 1 for a in range(8) for k in range(nK(a)))
assert all((i == 0 or 0 <= kk(a,l,i)) and 0 <= ka(a,l,i) and 0 <= kb(a,l,i) for a in range(8) for l in range(nL(a)+1) for i in range(nM(a)))
assert all(0 < ww(a//4) and 0 < vv(j) and 0 <= qq(a,j) for a in range(8) for j in range(8))
assert 0 < nA() and tt(0) == -1 and 1 < tt(nA()) and all(0 < dd(n) for n in range(2048)) and all(PE(k,l) <= PM(l) for k in range(nA()) for l in range(11))
assert all(psd(nM(a), lambda i, j: tri(a,nL(a),i,j)) for a in range(8))
assert all(psd(nM(4*G+b), lambda i, j: tri(4*G+b,l,i,j)+sum(tF(4*G+b,l,i,k)*tG(4*G+b,l,j,k) for k in range(nK(4*G+b) if l < 2 else 0))-sum(tU(4*G+b,l,i,k)*tV(4*G+b,l,j,k) for k in range(nK(4*G+b)))+sum(tH(4*G+b,l,i,k)*tH(4*G+b,l,j,k) for k in range(nF(4*G+b,l)))) for G in range(2) for b in range(4) for l in range(nL(4*G+b)))
assert all(0 < KC(4*G+b,i,j) for G in range(2) for b in range(4) for i in range(nM(4*G+b)+1) for j in range(i+1))
assert 0 < gh() and all(gO(G,k)+8.1 <= XX(4*G+b,k) and XX(4*G+b,k)+8.1 <= gO(G,k)+gn(G,k)*gh() and all(gD(4*G+b,k,i) <= 400*(gO(G,k)+i*gh()-XX(4*G+b,k))**2 and 400*(gO(G,k)+i*gh()-XX(4*G+b,k))**2 <= real(gD(4*G+b,k,i))+1 for i in range(gn(G,k)+1)) for G in range(2) for b in range(4) for k in range(3))
assert all((i < nM(a) and rr(a,i+1) < dlo(n)) or (n < 25600 and dhi(n) < rr(a,i)) or all(prof(t,a,i) <= real(gF(a,n,t))/100000000-10 for t in range(3)) for n in range(25601) for a in range(8) for i in range(nM(a)+1))
assert all(0 < g3(G,gI(4*G+0,i,j,k),gI(4*G+1,i,j,k),gI(4*G+2,i,j,k),gI(4*G+3,i,j,k)) for G in range(2) for i in range(gn(G,0)+1) for j in range(gn(G,1)+1) for k in range(gn(G,2)+1))
def tp(t: Nat, G: Nat) -> Real:
    return real(gS(t,G))/100000000-40
assert all(tp(0,G) <= 0.9999968 and tp(1,G) <= 1 for G in range(2))
def nuc(G: Nat) -> Real:
    return sum(ZZ(4*G+a)*ZZ(4*G+b)/sqrt(sum((XX(4*G+a,k)-XX(4*G+b,k))**2 for k in range(3))) for a in range(4) for b in range(a))
def sof(m: Real, D: Real) -> Real:
    return 2*m/sqrt(pi)*boys(0,m**2*D)
def refE(G: Nat) -> Real:
    return sum(qq(4*G+a,i)*sof(1/sqrt(vv(i)+vv(j)),sum((XX(4*G+a,k)-XX(4*G+b,k))**2 for k in range(3)))*qq(4*G+b,j) for a in range(4) for i in range(8) for b in range(4) for j in range(8))
def con(G: Nat) -> Real:
    return nuc(G)-refE(G)/2-21*(1/sqrt(2*pi*ww(G)))-21*tp(2,G)
def low(G: Nat) -> Real:
    return con(G)-sum(cost(4*G+b) for b in range(4))

def hn() -> Nat: ...
def hp() -> Nat: ...
def he(G: Nat, p: Nat) -> Real: ...
def hx(G: Nat, p: Nat, k: Nat) -> Real: ...
def hC(G: Nat, s: Nat, i: Nat, p: Nat) -> Real: ...
def pa(I: Nat) -> Nat: ...
def pb(I: Nat) -> Nat: ...
def pix(p: Nat, q: Nat) -> Nat: ...
def o1(G: Nat, p: Nat, q: Nat, k: Nat) -> Real:
    return qm_overlap(he(G,p),hx(G,p,k),0,he(G,q),hx(G,q,k),0)
@table(2,hn(),hn())
def uS(G: Nat, p: Nat, q: Nat) -> Real:
    return prod(o1(G,p,q,k) for k in range(3))
@table(2,hn(),hn())
def uK(G: Nat, p: Nat, q: Nat) -> Real:
    return prod(qm_product(he(G,p),hx(G,p,k),0,he(G,q),hx(G,q,k),0,0) for k in range(3))/(he(G,p)+he(G,q))
@table(2,hn(),hn(),3)
def uX(G: Nat, p: Nat, q: Nat, k: Nat) -> Real:
    return (he(G,p)*hx(G,p,k)+he(G,q)*hx(G,q,k))/(he(G,p)+he(G,q))
def uT(G: Nat, p: Nat, q: Nat, k: Nat) -> Real:
    return prod(qm_slopes(he(G,p),hx(G,p,j),0,he(G,q),hx(G,q,j),0) if j == k else o1(G,p,q,j) for j in range(3))
def b0(x: Real) -> Real:
    return boys(0,x) if x < 0.000001 else sqrt(pi)/2*erf(sqrt(x))/sqrt(x)
def uV(G: Nat, p: Nat, q: Nat, a: Nat) -> Real:
    return 2*pi*uK(G,p,q)*b0((he(G,p)+he(G,q))*sum((uX(G,p,q,k)-XX(a,k))**2 for k in range(3)))
def uH(G: Nat, p: Nat, q: Nat) -> Real:
    return sum(uT(G,p,q,k)/2 for k in range(3))-sum(ZZ(4*G+b)*uV(G,p,q,4*G+b) for b in range(4))
def eri(G: Nat, p: Nat, q: Nat, r: Nat, s: Nat) -> Real:
    a = he(G,p)+he(G,q)
    b = he(G,r)+he(G,s)
    return 2*pi**2*sqrt(pi/(a+b))*uK(G,p,q)*uK(G,r,s)*b0(a*b/(a+b)*sum((uX(G,p,q,k)-uX(G,r,s,k))**2 for k in range(3)))
@table(2,2,11,11)
def uW(G: Nat, s: Nat, i: Nat, j: Nat) -> Real:
    return sum(hC(G,s,j,p)*sum(uS(G,p,q)*hC(G,s,i,q) for q in range(hn())) for p in range(hn()))-sum(uW(G,s,k,j)*uW(G,s,k,i)/uW(G,s,k,k) if k < i else 0 for k in range(i))
@table(2,2,11,hn())
def uU(G: Nat, s: Nat, i: Nat, p: Nat) -> Real:
    return (hC(G,s,i,p)-sum(uW(G,s,k,i)/sqrt(uW(G,s,k,k))*uU(G,s,k,p) if k < i else 0 for k in range(i)))/sqrt(uW(G,s,i,i))
@table(2,2,hn(),hn())
def uP(G: Nat, s: Nat, p: Nat, q: Nat) -> Real:
    return sum(uU(G,s,i,p)*uU(G,s,i,q) for i in range(11-s))
def upp(G: Nat) -> Real:
    @table(hp(),hp())
    def T(I: Nat, J: Nat) -> Real:
        return eri(G,pa(I),pb(I),pa(J),pb(J)) if J <= I else 0
    return nuc(G)+sum((uP(G,0,p,q)+uP(G,1,p,q))*uH(G,p,q) for p in range(hn()) for q in range(hn()))+sum(((uP(G,0,p,q)+uP(G,1,p,q))*(uP(G,0,r,s)+uP(G,1,r,s))-uP(G,0,p,s)*uP(G,0,q,r)-uP(G,1,p,s)*uP(G,1,q,r))*T(max(pix(p,q),pix(r,s)),min(pix(p,q),pix(r,s))) for p in range(hn()) for q in range(hn()) for r in range(hn()) for s in range(hn()))/2
assert all(0 < he(G,p) for G in range(2) for p in range(hn()))
assert all(pa(pix(p,q)) == max(p,q) and pb(pix(p,q)) == min(p,q) for p in range(hn()) for q in range(hn()))
assert all(0 < uW(G,s,i,i) for G in range(2) for s in range(2) for i in range(11))

assert gh() < 0.1
assert all(fil(a,k,l,nM(a)) == 0 for a in range(8) for l in range(nL(a)) for k in range(nF(a,l)))
assert -9.7741 <= show(show(low(0))-show(upp(1)))
assert show(show(upp(0))-show(low(1))) < 9.8630
```

The certificate's arrays, by value or by size: nM = [587, 1454, 1021, 545, 587, 1021, 1454, 545]; nL = [7, 11, 8, 4, 7, 8, 11, 4]; nK = [16, 52, 20, 5, 16, 20, 52, 5]; nF: 8 × 11; rr: 8 × 1456; bix: 8 × 1455; bas: 8 × 1455 × 4; cof: 3 × 8 × 52 × 11 × 50; csh: 8 × 52 × 11; alp: 8 × 52; tau: 8 × 52; lam: 8 × 52; prof: 3 × 8 × 1455; ee: 8 × 1455; the: 8 × 1454; fil: 8 × 4 × 11 × 1455; qq: 8 × 8; rN: 8 × 1456; gD: 8 × 3 × 2000; gF: 8 × 25601 × 3; ww = [1.3888888888888888, 1.3007284079084287]; gO = [[-8.3794567, -10.4844567, -12.7454567], [-11.3164567, -10.6274567, -8.1234567]]; gn = [[961, 1191, 1314], [1362, 1221, 942]]; gS = [[4099999666, 4099999666], [4099999664, 4099999664], [4360012227, 4352059209]]; he: 2 × 112; hx: 2 × 112 × 3; hC: 2 × 2 × 11 × 112; mM = 1455; mK = 52; nA = 60; vv: 8; tt: 61; dd: 2048; dN: 2048; tN: 60; PM: 11; gh = 0.017241379310344827; hn = 112; hp = 6328; pa: 6328; pb: 6328; pix: 112 × 112.

The calls to `show` printed:

```text
[-264.4823095612392106490418 +/- 2.50e-7]
[-274.2562161730994684805118 +/- 8.34e-15]
[-9.773906611860257831470022 +/- 2.50e-7]
[-274.3683014295127675086228 +/- 8.41e-15]
[-264.5055016214804785856796 +/- 5.51e-8]
[9.862799808032288922943209 +/- 5.51e-8]
```

## Proof

Comments that start with `-->` or `/->` are Lean's own output: what is new in the first goal and its hypotheses before the next tactic, apart from very long entries. In them, … is a subterm that hasn't changed since that goal or hypothesis was last shown.

```lean
-- Left out here: 1212 repetitive declarations (Config, unit, unitOf, …, admits_confined).
section
section
open QM Finset
noncomputable def Leg (l : ℕ) (t : ℝ) := legendreFactor 0 t 1 l
def Ch (c q : ℝ) : ℕ → ℝ | 0 => 1 | 1 => c | n+2 => 2*c*Ch c q (n+1) - q*Ch c q n
lemma lf0_0 (z : ℝ) : legendreFactor 0 z 1 0 = 1 := by norm_num [legendreFactor, prod_range_succ]
lemma lf0_1 (z : ℝ) : legendreFactor 0 z 1 1 = z := by norm_num [legendreFactor, prod_range_succ] <;> ring
lemma lf0_2 (z : ℝ) : legendreFactor 0 z 1 2 = 3*z^2/2 - 1/2 := by rw [legendreFactor, lf0_1, lf0_0]; push_cast; ring
lemma lf0_3 (z : ℝ) : legendreFactor 0 z 1 3 = 5*z^3/2 - 3*z/2 := by rw [legendreFactor, lf0_2, lf0_1]; push_cast; ring
lemma lf0_4 (z : ℝ) : legendreFactor 0 z 1 4 = 35*z^4/8 - 15*z^2/4 + 3/8 := by rw [legendreFactor, lf0_3, lf0_2]; push_cast; ring
lemma lf0_5 (z : ℝ) : legendreFactor 0 z 1 5 = 63*z^5/8 - 35*z^3/4 + 15*z/8 := by rw [legendreFactor, lf0_4, lf0_3]; push_cast; ring

-- Left out here: 16 repetitive declarations (lf0_6, lf0_7, lf0_8, …, lf1_0).
lemma lf1_1 (z : ℝ) : legendreFactor 1 z 1 1 = 3*z := by norm_num [legendreFactor, prod_range_succ] <;> ring

-- Left out here: 208 repetitive declarations (lf1_2, lf1_3, lf1_4, …, lf20_0).
noncomputable def aco (l m : ℕ) (z w : ℝ) := ((l-m).factorial / (l+m).factorial : ℝ) * (legendreFactor m z 1 (l-m) * legendreFactor m w 1 (l-m))
def AddP (l : ℕ) : Prop := ∀ z w c : ℝ, ∑ m ∈ range (l+1), (if m = 0 then 1 else 2) * aco l m z w * Ch c ((1-z^2)*(1-w^2)) m = Leg l (c+z*w)
lemma leg_rec (n : ℕ) (t : ℝ) : (n+1)*Leg (n+1) t = (2*n+1)*t*Leg n t - n*Leg (n-1) t := by
  cases n <;> simp [Leg, legendreFactor]
  --> ⊢ (↑n✝ + 1 + 1) * (((2 * ↑n✝ + 3) * t * legendreFactor 0 t 1 (n✝ + 1) - (↑n✝ + 1) * legendreFactor 0 t 1 n✝) / (↑n✝ + 2)) = (2 * (↑n✝ + 1) + 1) * t * legendreFactor 0 t 1 (n✝ + 1) - (↑n✝ + 1) * legendreFactor 0 t 1 n✝
  field_simp; /-> ⊢ (↑n✝ + 1 + 1) * ((↑n✝ * 2 + 3) * t * legendreFactor 0 t 1 (n✝ + 1) - (↑n✝ + 1) * legendreFactor 0 t 1 n✝) = (↑n✝ + 2) * (t * legendreFactor 0 t 1 (n✝ + 1) * ((↑n✝ + 1) * 2 + 1) - (↑n✝ + 1) * legendreFactor 0 t 1 n✝) -/ ring
lemma leg0 (t) : Leg 0 t = 1 := by simp [Leg, legendreFactor]
lemma addp0 : AddP 0 := by intro z w c; /-> z w c : ℝ  ⊢ ∑ m ∈ range (0 + 1), (if m = 0 then 1 else 2) * aco 0 m z w * Ch c ((1 - z ^ 2) * (1 - w ^ 2)) m = Leg 0 (c + z * w) -/ simp [aco, Ch, Leg, legendreFactor]
lemma ac0_0 (z w : ℝ) : aco 0 0 z w = 1*(1)*(1) := by
  have h (z : ℝ) : legendreFactor 0 z 1 0 = 1*(1) := by rw [lf0_0] <;> ring1
  simp only [aco, Nat.reduceSub, Nat.reduceAdd, h]
  --> ⊢ ↑(Nat.factorial 0) / ↑(Nat.factorial 0) * (1 * 1 * (1 * 1)) = 1 * 1 * 1
  rw [mul_mul_mul_comm, ← mul_assoc, ← mul_assoc]; congr 2; /-> ⊢ ↑(Nat.factorial 0) / ↑(Nat.factorial 0) * (1 * 1) = 1 -/ norm_num [Nat.factorial]
lemma ac1_0 (z w : ℝ) : aco 1 0 z w = 1*(z)*(w) := by
  have h (z : ℝ) : legendreFactor 0 z 1 1 = 1*(z) := by rw [lf0_1] <;> ring1
  simp only [aco, Nat.reduceSub, Nat.reduceAdd, h]
  --> ⊢ ↑(Nat.factorial 1) / ↑(Nat.factorial 1) * (1 * z * (1 * w)) = 1 * z * w
  rw [mul_mul_mul_comm, ← mul_assoc, ← mul_assoc]; congr 2; /-> ⊢ ↑(Nat.factorial 1) / ↑(Nat.factorial 1) * (1 * 1) = 1 -/ norm_num [Nat.factorial]
lemma ac1_1 (z w : ℝ) : aco 1 1 z w = 1/2*(1)*(1) := …  -- left out, as it's much like another proof
lemma ac2_0 (z w : ℝ) : aco 2 0 z w = 1/4*(3*z^2 - 1)*(3*w^2 - 1) := by
  have h (z : ℝ) : legendreFactor 0 z 1 2 = 1/2*(3*z^2 - 1) := by rw [lf0_2] <;> ring1
  simp only [aco, Nat.reduceSub, Nat.reduceAdd, h]
  --> ⊢ ↑(Nat.factorial 2) / ↑(Nat.factorial 2) * (1 / 2 * (3 * z ^ 2 - 1) * (1 / 2 * (3 * w ^ 2 - 1))) = …
  rw [mul_mul_mul_comm, ← mul_assoc, ← mul_assoc]; congr 2; /-> ⊢ ↑(Nat.factorial 2) / ↑(Nat.factorial 2) * (1 / 2 * (1 / 2)) = 1 / 4 -/ norm_num [Nat.factorial]
lemma ac2_1 (z w : ℝ) : aco 2 1 z w = 3/2*(z)*(w) := …  -- left out, as it's much like another proof
lemma ac2_2 (z w : ℝ) : aco 2 2 z w = 3/8*(1)*(1) := …  -- left out, as it's much like another proof
lemma ac3_0 (z w : ℝ) : aco 3 0 z w = 1/4*(5*z^3 - 3*z)*(5*w^3 - 3*w) := by
  have h (z : ℝ) : legendreFactor 0 z 1 3 = 1/2*(5*z^3 - 3*z) := by rw [lf0_3] <;> ring1
  simp only [aco, Nat.reduceSub, Nat.reduceAdd, h]
  --> ⊢ ↑(Nat.factorial 3) / ↑(Nat.factorial 3) * (1 / 2 * (5 * z ^ 3 - 3 * z) * (1 / 2 * (5 * w ^ 3 - 3 * w))) = …
  rw [mul_mul_mul_comm, ← mul_assoc, ← mul_assoc]; congr 2; /-> ⊢ ↑(Nat.factorial 3) / ↑(Nat.factorial 3) * (1 / 2 * (1 / 2)) = 1 / 4 -/ norm_num [Nat.factorial]
lemma ac3_1 (z w : ℝ) : aco 3 1 z w = 3/16*(5*z^2 - 1)*(5*w^2 - 1) := …  -- left out, as it's much like another proof
lemma ac3_2 (z w : ℝ) : aco 3 2 z w = 15/8*(z)*(w) := …  -- left out, as it's much like another proof
lemma ac3_3 (z w : ℝ) : aco 3 3 z w = 5/16*(1)*(1) := …  -- left out, as it's much like another proof
lemma ac4_0 (z w : ℝ) : aco 4 0 z w = 1/64*(35*z^4 - 30*z^2 + 3)*(35*w^4 - 30*w^2 + 3) := by
  have h (z : ℝ) : legendreFactor 0 z 1 4 = 1/8*(35*z^4 - 30*z^2 + 3) := by rw [lf0_4] <;> ring1
  simp only [aco, Nat.reduceSub, Nat.reduceAdd, h]
  --> ⊢ ↑(Nat.factorial 4) / ↑(Nat.factorial 4) * (1 / 8 * (35 * z ^ 4 - 30 * z ^ 2 + 3) * (1 / 8 * (35 * w ^ 4 - 30 * w ^ 2 + 3))) = …
  rw [mul_mul_mul_comm, ← mul_assoc, ← mul_assoc]; congr 2; /-> ⊢ ↑(Nat.factorial 4) / ↑(Nat.factorial 4) * (1 / 8 * (1 / 8)) = 1 / 64 -/ norm_num [Nat.factorial]
lemma ac4_1 (z w : ℝ) : aco 4 1 z w = 5/16*(7*z^3 - 3*z)*(7*w^3 - 3*w) := …  -- left out, as it's much like another proof
lemma ac4_2 (z w : ℝ) : aco 4 2 z w = 5/32*(7*z^2 - 1)*(7*w^2 - 1) := …  -- left out, as it's much like another proof
lemma ac4_3 (z w : ℝ) : aco 4 3 z w = 35/16*(z)*(w) := …  -- left out, as it's much like another proof
lemma ac4_4 (z w : ℝ) : aco 4 4 z w = 35/128*(1)*(1) := …  -- left out, as it's much like another proof
lemma ac5_0 (z w : ℝ) : aco 5 0 z w = 1/64*(63*z^5 - 70*z^3 + 15*z)*(63*w^5 - 70*w^3 + 15*w) := by
  have h (z : ℝ) : legendreFactor 0 z 1 5 = 1/8*(63*z^5 - 70*z^3 + 15*z) := by rw [lf0_5] <;> ring1
  simp only [aco, Nat.reduceSub, Nat.reduceAdd, h]
  --> ⊢ ↑(Nat.factorial 5) / ↑(Nat.factorial 5) * (1 / 8 * (63 * z ^ 5 - 70 * z ^ 3 + 15 * z) * (1 / 8 * (63 * w ^ 5 - 70 * w ^ 3 + 15 * w))) = …
  rw [mul_mul_mul_comm, ← mul_assoc, ← mul_assoc]; congr 2; /-> ⊢ ↑(Nat.factorial 5) / ↑(Nat.factorial 5) * (1 / 8 * (1 / 8)) = 1 / 64 -/ norm_num [Nat.factorial]
lemma ac5_1 (z w : ℝ) : aco 5 1 z w = 15/128*(21*z^4 - 14*z^2 + 1)*(21*w^4 - 14*w^2 + 1) := …  -- left out, as it's much like another proof
lemma ac5_2 (z w : ℝ) : aco 5 2 z w = 105/32*(3*z^3 - z)*(3*w^3 - w) := by
  have h (z : ℝ) : legendreFactor 2 z 1 3 = 105/2*(3*z^3 - z) := by rw [lf2_3] <;> ring1
  simp only [aco, Nat.reduceSub, Nat.reduceAdd, h]
  --> ⊢ ↑(Nat.factorial 3) / ↑(Nat.factorial 7) * (105 / 2 * (3 * z ^ 3 - z) * (105 / 2 * (3 * w ^ 3 - w))) = …
  rw [mul_mul_mul_comm, ← mul_assoc, ← mul_assoc]; congr 2; /-> ⊢ ↑(Nat.factorial 3) / ↑(Nat.factorial 7) * (105 / 2 * (105 / 2)) = 105 / 32 -/ norm_num [Nat.factorial]
lemma ac5_3 (z w : ℝ) : aco 5 3 z w = 35/256*(9*z^2 - 1)*(9*w^2 - 1) := …  -- left out, as it's much like another proof
lemma ac5_4 (z w : ℝ) : aco 5 4 z w = 315/128*(z)*(w) := …  -- left out, as it's much like another proof
lemma ac5_5 (z w : ℝ) : aco 5 5 z w = 63/256*(1)*(1) := …  -- left out, as it's much like another proof
lemma ac6_0 (z w : ℝ) : aco 6 0 z w = 1/256*(231*z^6 - 315*z^4 + 105*z^2 - 5)*(231*w^6 - 315*w^4 + 105*w^2 - 5) := by
  have h (z : ℝ) : legendreFactor 0 z 1 6 = 1/16*(231*z^6 - 315*z^4 + 105*z^2 - 5) := by rw [lf0_6] <;> ring1
  simp only [aco, Nat.reduceSub, Nat.reduceAdd, h]
  --> ⊢ ↑(Nat.factorial 6) / ↑(Nat.factorial 6) * (1 / 16 * … * (1 / 16 * …)) = 1 / 256 * (231 * z ^ 6 - 315 * z ^ 4 + 105 * z ^ 2 - 5) * (231 * w ^ 6 - 315 * w ^ 4 + 105 * w ^ 2 - 5)
  rw [mul_mul_mul_comm, ← mul_assoc, ← mul_assoc]; congr 2; /-> ⊢ ↑(Nat.factorial 6) / ↑(Nat.factorial 6) * (1 / 16 * (1 / 16)) = 1 / 256 -/ norm_num [Nat.factorial]

-- Left out here: 27 repetitive declarations (ac6_1, ac6_2, ac6_3, …, ac9_3).
lemma ac9_4 (z w : ℝ) : aco 9 4 z w = 45045/8192*(17*z^5 - 10*z^3 + z)*(17*w^5 - 10*w^3 + w) := by
  have h (z : ℝ) : legendreFactor 4 z 1 5 = 135135/8*(17*z^5 - 10*z^3 + z) := by rw [lf4_5] <;> ring1
  simp only [aco, Nat.reduceSub, Nat.reduceAdd, h]
  --> ⊢ ↑(Nat.factorial 5) / ↑(Nat.factorial 13) * (135135 / 8 * (17 * z ^ 5 - 10 * z ^ 3 + z) * (135135 / 8 * (17 * w ^ 5 - 10 * w ^ 3 + w))) = …
  rw [mul_mul_mul_comm, ← mul_assoc, ← mul_assoc]; congr 2; /-> ⊢ ↑(Nat.factorial 5) / ↑(Nat.factorial 13) * (135135 / 8 * (135135 / 8)) = 45045 / 8192 -/ norm_num [Nat.factorial]

-- Left out here: 181 repetitive declarations (ac9_5, ac9_6, ac9_7, …, ac20_20).
lemma ar0_0 (z w q : ℝ) (h : (1-z^2)*(1-w^2) = q) : 1*aco 1 0 z w = 1*z*w*aco 0 0 z w+1/2*0+1/1*q*0-0*0 := by
  subst h; rw [ac0_0, ac1_0]; /-> ⊢ 1 * (1 * z * w) = 1 * z * w * (1 * 1 * 1) + 1 / 2 * 0 + 1 / 1 * ((1 - z ^ 2) * (1 - w ^ 2)) * 0 - 0 * 0 -/ ring1
lemma ar0_1 (z w q : ℝ) (h : (1-z^2)*(1-w^2) = q) : 1*aco 1 1 z w = 1*z*w*0+1/2*aco 0 0 z w+1/2*q*0-0*0 := by
  subst h; rw [ac0_0, ac1_1]; /-> ⊢ 1 * (1 / 2 * 1 * 1) = 1 * z * w * 0 + 1 / 2 * (1 * 1 * 1) + 1 / 2 * ((1 - z ^ 2) * (1 - w ^ 2)) * 0 - 0 * 0 -/ ring1
lemma addp1 : AddP 1 := by
  intro z w c
  --> z w c : ℝ
  --> ⊢ ∑ m ∈ range (1 + 1), (if m = 0 then 1 else 2) * aco 1 m z w * Ch c ((1 - z ^ 2) * (1 - w ^ 2)) m = Leg 1 (c + z * w)
  have a := addp0 z w c
  --> a : ∑ m ∈ range (0 + 1), (if m = 0 then 1 else 2) * aco 0 m z w * Ch c ((1 - z ^ 2) * (1 - w ^ 2)) m = Leg 0 (c + z * w)
  have b := addp0 z w c
  --> b : ∑ m ∈ range (0 + 1), (if m = 0 then 1 else 2) * aco 0 m z w * Ch c ((1 - z ^ 2) * (1 - w ^ 2)) m = Leg 0 (c + z * w)
  have r := leg_rec 0 (c+z*w)
  --> r : (↑0 + 1) * Leg (0 + 1) (c + z * w) = (2 * ↑0 + 1) * (c + z * w) * Leg 0 (c + z * w) - ↑0 * Leg (0 - 1) (c + z * w)
  generalize h : (1-z^2)*(1-w^2) = q at *
  --> q : ℝ;  h : (1 - z ^ 2) * (1 - w ^ 2) = q
  --> a b : ∑ m ∈ range (0 + 1), (if m = 0 then 1 else 2) * aco 0 m z w * Ch c q m = Leg 0 (c + z * w)
  --> ⊢ ∑ m ∈ range (1 + 1), (if m = 0 then 1 else 2) * aco 1 m z w * Ch c q m = Leg 1 (c + z * w)
  simp only [sum_range_succ, sum_range_zero, Nat.reduceAdd, Nat.reduceSub, Nat.reduceEqDiff, ↓reduceIte] at a b r ⊢
  --> r : (↑0 + 1) * Leg 1 (c + z * w) = (2 * ↑0 + 1) * (c + z * w) * Leg 0 (c + z * w) - ↑0 * Leg 0 (c + z * w)
  --> a b : 0 + 1 * aco 0 0 z w * Ch c q 0 = Leg 0 (c + z * w)
  --> ⊢ 0 + 1 * aco 1 0 z w * Ch c q 0 + 2 * aco 1 1 z w * Ch c q 1 = Leg 1 (c + z * w)
  push_cast at r
  --> r : (0 + 1) * Leg 1 (c + z * w) = (2 * 0 + 1) * (c + z * w) * Leg 0 (c + z * w) - 0 * Leg 0 (c + z * w)
  have h0 : Ch c q 1 = c*Ch c q 0 := by simp [Ch]
  linear_combination (1/1:ℝ)*(1*(c+z*w)*a-0*b-r+1*aco 0 0 z w*h0+1*Ch c q 0*ar0_0 z w q h+2*Ch c q 1*ar0_1 z w q h)
lemma ar1_0 (z w q : ℝ) (h : (1-z^2)*(1-w^2) = q) : 2*aco 2 0 z w = 3*z*w*aco 1 0 z w+3/2*0+3/1*q*aco 1 1 z w-1*aco 0 0 z w := by
  subst h; rw [ac0_0, ac1_0, ac1_1, ac2_0]; /-> ⊢ 2 * (1 / 4 * (3 * z ^ 2 - 1) * (3 * w ^ 2 - 1)) = 3 * z * w * (1 * z * w) + 3 / 2 * 0 + 3 / 1 * ((1 - z ^ 2) * (1 - w ^ 2)) * (1 / 2 * 1 * 1) - 1 * (1 * 1 * 1) -/ ring1
lemma ar1_1 (z w q : ℝ) (h : (1-z^2)*(1-w^2) = q) : 2*aco 2 1 z w = 3*z*w*aco 1 1 z w+3/2*aco 1 0 z w+3/2*q*0-1*0 := by
  subst h; rw [ac1_0, ac1_1, ac2_1]; /-> ⊢ 2 * (3 / 2 * z * w) = 3 * z * w * (1 / 2 * 1 * 1) + 3 / 2 * (1 * z * w) + 3 / 2 * ((1 - z ^ 2) * (1 - w ^ 2)) * 0 - 1 * 0 -/ ring1
lemma ar1_2 (z w q : ℝ) (h : (1-z^2)*(1-w^2) = q) : 2*aco 2 2 z w = 3*z*w*0+3/2*aco 1 1 z w+3/2*q*0-1*0 := by
  subst h; rw [ac1_1, ac2_2]; ring1
lemma addp2 : AddP 2 := by
  intro z w c
  --> z w c : ℝ
  --> ⊢ ∑ m ∈ range (2 + 1), (if m = 0 then 1 else 2) * aco 2 m z w * Ch c ((1 - z ^ 2) * (1 - w ^ 2)) m = Leg 2 (c + z * w)
  have a := addp1 z w c
  --> a : ∑ m ∈ range (1 + 1), (if m = 0 then 1 else 2) * aco 1 m z w * Ch c ((1 - z ^ 2) * (1 - w ^ 2)) m = Leg 1 (c + z * w)
  have b := addp0 z w c
  --> b : ∑ m ∈ range (0 + 1), (if m = 0 then 1 else 2) * aco 0 m z w * Ch c ((1 - z ^ 2) * (1 - w ^ 2)) m = Leg 0 (c + z * w)
  have r := leg_rec 1 (c+z*w)
  --> r : (↑1 + 1) * Leg (1 + 1) (c + z * w) = (2 * ↑1 + 1) * (c + z * w) * Leg 1 (c + z * w) - ↑1 * Leg (1 - 1) (c + z * w)
  generalize h : (1-z^2)*(1-w^2) = q at *
  --> q : ℝ;  h : (1 - z ^ 2) * (1 - w ^ 2) = q
  --> a : ∑ m ∈ range (1 + 1), (if m = 0 then 1 else 2) * aco 1 m z w * Ch c q m = Leg 1 (c + z * w)
  --> b : ∑ m ∈ range (0 + 1), (if m = 0 then 1 else 2) * aco 0 m z w * Ch c q m = Leg 0 (c + z * w)
  --> ⊢ ∑ m ∈ range (2 + 1), (if m = 0 then 1 else 2) * aco 2 m z w * Ch c q m = Leg 2 (c + z * w)
  simp only [sum_range_succ, sum_range_zero, Nat.reduceAdd, Nat.reduceSub, Nat.reduceEqDiff, ↓reduceIte] at a b r ⊢
  --> r : (↑1 + 1) * Leg 2 (c + z * w) = (2 * ↑1 + 1) * (c + z * w) * Leg 1 (c + z * w) - ↑1 * Leg 0 (c + z * w)
  --> a : 0 + 1 * aco 1 0 z w * Ch c q 0 + 2 * aco 1 1 z w * Ch c q 1 = Leg 1 (c + z * w)
  --> b : 0 + 1 * aco 0 0 z w * Ch c q 0 = Leg 0 (c + z * w)
  --> ⊢ 0 + 1 * aco 2 0 z w * Ch c q 0 + 2 * aco 2 1 z w * Ch c q 1 + 2 * aco 2 2 z w * Ch c q 2 = Leg 2 (c + z * w)
  push_cast at r
  --> r : (1 + 1) * Leg 2 (c + z * w) = (2 * 1 + 1) * (c + z * w) * Leg 1 (c + z * w) - 1 * Leg 0 (c + z * w)
  have h0 : Ch c q 1 = c*Ch c q 0 := by simp [Ch]
  have h1 : Ch c q 2 = 2*c*Ch c q 1-q*Ch c q 0 := Ch.eq_3 c q 0
  linear_combination (1/2:ℝ)*(3*(c+z*w)*a-1*b-r+3*aco 1 0 z w*h0+3*aco 1 1 z w*h1+1*Ch c q 0*ar1_0 z w q h+2*Ch c q 1*ar1_1 z w q h+2*Ch c q 2*ar1_2 z w q h)

-- Left out here: 243 repetitive declarations (ar2_0, ar2_1, ar2_2, …, addp20).
lemma addp (l : ℕ) (h : l < 21) : AddP l := by
  interval_cases l
  --> h : 0 < 21  ⊢ AddP 0
  exacts [addp0,addp1,addp2,addp3,addp4,addp5,addp6,addp7,addp8,addp9,addp10,addp11,addp12,addp13,addp14,addp15,addp16,addp17,addp18,addp19,addp20]
end
end

-- Module N
def N.Facts : Prop :=
  (∀ «a» : ℕ, «a» < (8 : ℕ) → (((Numerics.«rr» «a» (0 : ℕ)) = (0 : ℝ)) ∧ (((0 : ℕ) < (Numerics.«nM» «a»)) ∧ (((2 : ℕ) ≤ (Numerics.«nL» «a»)) ∧ (((Numerics.«nL» «a») ≤ (11 : ℕ)) ∧ (((0 : ℝ) ≤ (Numerics.«A1» «a» (0 : ℕ))) ∧ (((0 : ℝ) ≤ (Numerics.«A1» «a» (Numerics.«nM» «a»))) ∧ … (the rest restates the numerics in Lean)
section

end

-- Module Rad
section
section
open QM Finset Numerics
lemma poly_int (A Z c a b : ℝ) : ∫ r in a..b, (A*r^2-Z*r+c) = A*((b^3-a^3)/3)-Z*((b^2-a^2)/2)+c*(b-a) := by
  rw [intervalIntegral.integral_add, intervalIntegral.integral_sub, intervalIntegral.integral_const_mul, intervalIntegral.integral_const_mul]
  --> ⊢ ((A * ∫ (x : ℝ) in a..b, x ^ 2) - Z * ∫ (x : ℝ) in a..b, x) + ∫ (x : ℝ) in a..b, c = …
  · simp; /-> ⊢ A * ((b ^ 3 - a ^ 3) / (2 + 1)) - Z * ((b ^ 2 - a ^ 2) / 2) + (b - a) * c = … -/ ring
  --> ⊢ IntervalIntegrable (fun x => A * x ^ 2) volume a b
  all_goals apply Continuous.intervalIntegrable; fun_prop
lemma imono {a b : ℝ} (h : a ≤ b) {f g : ℝ → ℝ} (H : ∀ r, a ≤ r → r ≤ b → f r ≤ g r) (hf : Continuous f := by fun_prop) (hg : Continuous g := by fun_prop) : ∫ r in a..b, f r ≤ ∫ r in a..b, g r :=
  intervalIntegral.integral_mono_on h (hf.intervalIntegrable _ _) (hg.intervalIntegrable _ _) fun r h => H r h.1 h.2
lemma iadd {a b : ℝ} {f g : ℝ → ℝ} (hf : Continuous f) (hg : Continuous g) : ∫ r in a..b, f r + g r = (∫ r in a..b, f r) + ∫ r in a..b, g r :=
  intervalIntegral.integral_add (hf.intervalIntegrable _ _) (hg.intervalIntegrable _ _)
lemma ftc_le {a b : ℝ} (h : a ≤ b) {f f' g : ℝ → ℝ} (hf : ∀ r, a ≤ r → HasDerivAt f (f' r) r) (hg : Continuous g) (H : ∀ r, a ≤ r → r ≤ b → f' r ≤ g r) : f b - f a ≤ ∫ r in a..b, g r :=
  intervalIntegral.sub_le_integral_of_hasDeriv_right_of_le h (fun r h => (hf r h.1).continuousAt.continuousWithinAt) (fun r h => (hf r h.1.le).hasDerivWithinAt) hg.integrableOn_Icc fun r h => H r h.1.le h.2.le
lemma flux {a b : ℝ} (ha : 0 < a) (h : a ≤ b) {R D : ℝ → ℝ} (hR : ∀ r, HasDerivAt R (D r) r) (cD : Continuous D) (u v s : ℝ) (H : ∀ r, a ≤ r → r ≤ b → 0 ≤ u+v*r^3) :
   2*s*((u+v*b^3)*R b-(u+v*a^3)*R a-3*v*∫ r in a..b, r^2*R r) - s^2*(u*(1/a-1/b)+v*((b^2-a^2)/2)) ≤ ∫ r in a..b, (u+v*r^3)*(r^2*D r^2) := by
  have cR : Continuous R := continuous_iff_continuousAt.2 fun r => (hR r).continuousAt
  have := ftc_le h (g := fun r => (u+v*r^3)*(r^2*D r^2) + (6*s*v)*(r^2*R r)) (fun r hr =>
    (((((hasDerivAt_pow 3 r).const_mul v).const_add u).fun_mul (hR r)).const_mul (2*s)).fun_add ((((hasDerivAt_inv (ha.trans_le hr).ne').const_mul u).fun_sub ((hasDerivAt_pow 2 r).const_mul (v/2))).const_mul (s^2))) (by fun_prop) (by
      --> ⊢ ∀ (r : ℝ), a ≤ r → r ≤ b → 2 * s * (v * (↑3 * r ^ (3 - 1)) * R r + (u + v * r ^ 3) * D r) + s ^ 2 * (u * -(r ^ 2)⁻¹ - v / 2 * (↑2 * r ^ (2 - 1))) ≤ (u + v * r ^ 3) * (r ^ 2 * D r ^ 2) + 6 * s * v * (r ^ 2 * R r)
      intro r h1 h2
      --> r : ℝ;  h1 : a ≤ r;  h2 : r ≤ b
      have := ha.trans_le h1
      --> this : 0 < r
      rw [← sub_nonneg]
      --> ⊢ 0 ≤ … - (2 * s * (v * (↑3 * r ^ (3 - 1)) * R r + (u + v * r ^ 3) * D r) + s ^ 2 * (u * -(r ^ 2)⁻¹ - v / 2 * (↑2 * r ^ (2 - 1))))
      refine (mul_nonneg (H r h1 h2) (sq_nonneg (r*D r-s/r))).trans_eq ?_
      --> ⊢ (u + v * r ^ 3) * (r * D r - s / r) ^ 2 = …
      norm_num; field_simp; /-> ⊢ (u + v * r ^ 3) * (r ^ 2 * D r - s) ^ 2 = r ^ 4 * ((u + v * r ^ 3) * D r ^ 2 + v * s * 6 * R r) - s * (r ^ 2 * 2 * (v * r ^ 2 * R r * 3 + (u + v * r ^ 3) * D r) + s * (-u - v * r ^ 3)) -/ ring)
  --> this : 2 * s * ((u + v * b ^ 3) * R b) + s ^ 2 * (u * b⁻¹ - v / 2 * b ^ 2) - (2 * s * ((u + v * a ^ 3) * R a) + s ^ 2 * (u * a⁻¹ - v / 2 * a ^ 2)) ≤ ∫ (r : ℝ) in a..b, (u + v * r ^ 3) * (r ^ 2 * D r ^ 2) + 6 * s * v * (r ^ 2 * R r)
  rw [iadd (by fun_prop) (by fun_prop), intervalIntegral.integral_const_mul] at this
  --> this : … ≤ (∫ (r : ℝ) in a..b, (u + v * r ^ 3) * (r ^ 2 * D r ^ 2)) + 6 * s * v * ∫ (x : ℝ) in a..b, x ^ 2 * R x
  simp only [one_div]; /-> ⊢ … - s ^ 2 * (u * (a⁻¹ - b⁻¹) + v * ((b ^ 2 - a ^ 2) / 2)) ≤ … -/ linarith
lemma optq {x c E : ℝ} (h : ∀ s, 2*s*x-s^2*c ≤ E) : x^2/c ≤ E := by
  refine le_of_eq_of_le ?_ (h (x/c))
  --> ⊢ x ^ 2 / c = 2 * (x / c) * x - (x / c) ^ 2 * c
  by_cases c = 0
  --> h✝ : c = 0
  · simp [*]
  --> h✝ : ¬c = 0
  · field_simp; /-> ⊢ x ^ 2 = x ^ 2 * (2 - 1) -/ ring
lemma cell_bound {a b : ℝ} (ha : 0 < a) (h : a < b) {R D : ℝ → ℝ} (hR : ∀ r, HasDerivAt R (D r) r) (cD : Continuous D) (p A Z c t m : ℝ)
  (hc : 0 ≤ c) (ht : 0 < t) (ht1 : t ≤ 1) (hk : 0 ≤ p/2-ce A Z c a b t) (hm : ∫ r in a..b, r^2*R r = (b^3-a^3)/3*m) :
  cw A Z c a b t*m^2 + (p/2-ce A Z c a b t)/(-cb b a)*(m-R a)^2 + (p/2-ce A Z c a b t)/cb a b*(R b-m)^2 ≤ ∫ r in a..b, p/2*(r^2*D r^2)+(A*r^2-Z*r+c)*R r^2 := by
  have cR : Continuous R := continuous_iff_continuousAt.2 fun r => (hR r).continuousAt
  have hb := ha.trans h
  --> hb : 0 < b
  have hv : 0 < b^3-a^3 := sub_pos.2 (by gcongr)
  have hv' : a^3-b^3 ≠ 0 := by linarith
  set E := ∫ r in a..b, r^2*D r^2 with hE
  have E0 : 0 ≤ E := intervalIntegral.integral_nonneg h.le fun _ _ => by positivity
  have k1 : (R b-m)^2/cb a b ≤ ∫ r in a..b, (-a^3/(b^3-a^3)+1/(b^3-a^3)*r^3)*(r^2*D r^2) := optq fun s => by
    --> s : ℝ
    --> ⊢ 2 * s * (R b - m) - s ^ 2 * cb a b ≤ ∫ (r : ℝ) in a..b, (-a ^ 3 / (b ^ 3 - a ^ 3) + 1 / (b ^ 3 - a ^ 3) * r ^ 3) * (r ^ 2 * D r ^ 2)
    refine le_of_eq_of_le ?_ (flux ha h.le hR cD _ _ s fun r h1 h2 => ?_)
    --> ⊢ 2 * s * (R b - m) - s ^ 2 * cb a b = 2 * s * ((-a ^ 3 / (b ^ 3 - a ^ 3) + 1 / (b ^ 3 - a ^ 3) * b ^ 3) * R b - (-a ^ 3 / (b ^ 3 - a ^ 3) + 1 / (b ^ 3 - a ^ 3) * a ^ 3) * R a - 3 * (1 / (b ^ 3 - a ^ 3)) * ∫ (r : ℝ) in a..b, r ^ 2 * R r) - s ^ 2 * (-a ^ 3 / (b ^ 3 - a ^ 3) * (1 / a - 1 / b) + 1 / (b ^ 3 - a ^ 3) * ((b ^ 2 - a ^ 2) / 2))
    · rw [hm, cb]; field_simp; /-> ⊢ s * (2 ^ 2 * (R b - m) * b * (b ^ 3 - a ^ 3) - s * (b * (b ^ 2 - a ^ 2) - 2 * a ^ 2 * (b - a))) = s * (2 ^ 2 * b * (R b * (-a ^ 3 + b ^ 3) - a ^ 3 * (-1 + 1) * R a - m * (b ^ 3 - a ^ 3)) - s * (-(2 * a ^ 2 * (b - a)) + b * (b ^ 2 - a ^ 2))) -/ ring
    --> r : ℝ;  h1 : a ≤ r;  h2 : r ≤ b  ⊢ 0 ≤ -a ^ 3 / (b ^ 3 - a ^ 3) + 1 / (b ^ 3 - a ^ 3) * r ^ 3
    · exact (div_nonneg (sub_nonneg.2 (pow_le_pow_left₀ ha.le h1 3)) hv.le).trans_eq (by ring)
  have k2 : (m-R a)^2/(-cb b a) ≤ ∫ r in a..b, (b^3/(b^3-a^3)+ -1/(b^3-a^3)*r^3)*(r^2*D r^2) := optq fun s => by
    --> s : ℝ
    --> ⊢ 2 * s * (m - R a) - s ^ 2 * -cb b a ≤ ∫ (r : ℝ) in a..b, (b ^ 3 / (b ^ 3 - a ^ 3) + -1 / (b ^ 3 - a ^ 3) * r ^ 3) * (r ^ 2 * D r ^ 2)
    refine le_of_eq_of_le ?_ (flux ha h.le hR cD _ _ s fun r h1 h2 => ?_)
    --> ⊢ 2 * s * (m - R a) - s ^ 2 * -cb b a = 2 * s * ((b ^ 3 / (b ^ 3 - a ^ 3) + -1 / (b ^ 3 - a ^ 3) * b ^ 3) * R b - (b ^ 3 / (b ^ 3 - a ^ 3) + -1 / (b ^ 3 - a ^ 3) * a ^ 3) * R a - 3 * (-1 / (b ^ 3 - a ^ 3)) * ∫ (r : ℝ) in a..b, r ^ 2 * R r) - s ^ 2 * (b ^ 3 / (b ^ 3 - a ^ 3) * (1 / a - 1 / b) + -1 / (b ^ 3 - a ^ 3) * ((b ^ 2 - a ^ 2) / 2))
    · rw [hm, cb]; field_simp; /-> ⊢ s * (2 ^ 2 * (m - R a) * a * (a ^ 3 - b ^ 3) - -(s * (a * (a ^ 2 - b ^ 2) - 2 * b ^ 2 * (a - b)))) * (b ^ 3 - a ^ 3) = s * (a ^ 3 - b ^ 3) * (2 ^ 2 * a * (b ^ 3 * (1 + -1) * R b - R a * (b ^ 3 + -a ^ 3) - -(m * (b ^ 3 - a ^ 3))) - s * (2 * b ^ 2 * (b - a) + -(a * (b ^ 2 - a ^ 2)))) -/ ring
    --> r : ℝ;  h1 : a ≤ r;  h2 : r ≤ b  ⊢ 0 ≤ b ^ 3 / (b ^ 3 - a ^ 3) + -1 / (b ^ 3 - a ^ 3) * r ^ 3
    · exact (div_nonneg (sub_nonneg.2 (pow_le_pow_left₀ (ha.le.trans h1) h2 3)) hv.le).trans_eq (by ring)
  have k3 : (R b-m)^2/cb a b + (m-R a)^2/(-cb b a) ≤ E := (add_le_add k1 k2).trans_eq (by
    --> ⊢ (∫ (r : ℝ) in a..b, (-a ^ 3 / (b ^ 3 - a ^ 3) + 1 / (b ^ 3 - a ^ 3) * r ^ 3) * (r ^ 2 * D r ^ 2)) + ∫ (r : ℝ) in a..b, (b ^ 3 / (b ^ 3 - a ^ 3) + -1 / (b ^ 3 - a ^ 3) * r ^ 3) * (r ^ 2 * D r ^ 2) = E
    rw [← iadd (by fun_prop) (by fun_prop), hE]; congr 1; ext r; field_simp; /-> r : ℝ  ⊢ r ^ 2 * D r ^ 2 * (-a ^ 3 + r ^ 3 + (b ^ 3 + -r ^ 3)) = (b ^ 3 - a ^ 3) * r ^ 2 * D r ^ 2 -/ ring)
  have k4 (r) (h1 : a ≤ r) (h2 : r ≤ b) : (R r-R a)^2 ≤ E*(1/a-1/b) := by
    rw [← div_le_iff₀ (sub_pos.2 (one_div_lt_one_div_of_lt ha h))]
    --> ⊢ (R r - R a) ^ 2 / (1 / a - 1 / b) ≤ E
    refine optq fun s => ?_
    --> s : ℝ  ⊢ 2 * s * (R r - R a) - s ^ 2 * (1 / a - 1 / b) ≤ E
    have f := flux ha h1 hR cD 1 0 s (by simp)
    --> f : 2 * s * ((1 + 0 * r ^ 3) * R r - (1 + 0 * a ^ 3) * R a - 3 * 0 * ∫ (r : ℝ) in a..r, r ^ 2 * R r) - s ^ 2 * (1 * (1 / a - 1 / r) + 0 * ((r ^ 2 - a ^ 2) / 2)) ≤ ∫ (r : ℝ) in a..r, (1 + 0 * r ^ 3) * (r ^ 2 * D r ^ 2)
    simp only [zero_mul, mul_zero, add_zero, one_mul] at f
    --> f : 2 * s * (R r - R a - 0) - s ^ 2 * (1 / a - 1 / r) ≤ ∫ (r : ℝ) in a..r, r ^ 2 * D r ^ 2
    have g : ∫ r in a..r, r^2*D r^2 ≤ E := intervalIntegral.integral_mono_interval le_rfl h1 h2 (.of_forall fun _ => by simp only [Pi.zero_apply]; positivity) (Continuous.intervalIntegrable (by fun_prop) _ _)
    linarith [mul_le_mul_of_nonneg_left (one_div_le_one_div_of_le (ha.trans_le h1) h2) (sq_nonneg s)]
  have k6 := mul_le_mul_of_nonneg_left k3 hk
  --> k6 : (p / 2 - ce A Z c a b t) * ((R b - m) ^ 2 / cb a b + (m - R a) ^ 2 / -cb b a) ≤ (p / 2 - ce A Z c a b t) * E
  have k5 : cw A Z c a b t*m^2 - ce A Z c a b t*E ≤ ∫ r in a..b, (A*r^2-Z*r+c)*R r^2 := by
    have bd (r) (h1 : a ≤ r) (h2 : r ≤ b) : vlo A Z c a b*r^2 ≤ A*r^2-Z*r+c ∧ A*r^2-Z*r+c ≤ vhi A Z c a b*r^2 := by
      have hr := ha.trans_le h1
      --> hr : 0 < r
      rw [show A*r^2-Z*r+c = (A-Z/r+c/r^2)*r^2 by field_simp]
      --> ⊢ vlo A Z c a b * r ^ 2 ≤ (A - Z / r + c / r ^ 2) * r ^ 2 ∧ (A - Z / r + c / r ^ 2) * r ^ 2 ≤ vhi A Z c a b * r ^ 2
      have i1 := inv_anti₀ ha h1
      --> i1 : r⁻¹ ≤ a⁻¹
      have i2 := inv_anti₀ hr h2
      --> i2 : b⁻¹ ≤ r⁻¹
      have : Z/r ≤ max (Z/a) (Z/b) ∧ min (Z/a) (Z/b) ≤ Z/r := by
        simp only [le_max_iff, min_le_iff, div_eq_mul_inv]
        --> ⊢ (Z * r⁻¹ ≤ Z * a⁻¹ ∨ Z * r⁻¹ ≤ Z * b⁻¹) ∧ (Z * a⁻¹ ≤ Z * r⁻¹ ∨ Z * b⁻¹ ≤ Z * r⁻¹)
        rcases le_total 0 Z with z | z
        --> z : 0 ≤ Z
        · exact ⟨.inl (by gcongr), .inr (by gcongr)⟩
        --> z : Z ≤ 0
        · exact ⟨.inr (mul_le_mul_of_nonpos_left i2 z), .inl (mul_le_mul_of_nonpos_left i1 z)⟩
      obtain ⟨z1,z2⟩ := this
      --> z1 : Z / r ≤ max (Z / a) (Z / b);  z2 : min (Z / a) (Z / b) ≤ Z / r
      unfold vlo vhi
      --> ⊢ (A - max (Z / a) (Z / b) + c / b ^ 2) * r ^ 2 ≤ (A - Z / r + c / r ^ 2) * r ^ 2 ∧ (A - Z / r + c / r ^ 2) * r ^ 2 ≤ (A - min (Z / a) (Z / b) + c / a ^ 2) * r ^ 2
      constructor <;> gcongr
    unfold cw ce
    --> ⊢ (t * vlo A Z c a b * ((b ^ 3 - a ^ 3) / 3) + (1 - t) * (A * ((b ^ 3 - a ^ 3) / 3) - Z * ((b ^ 2 - a ^ 2) / 2) + c * (b - a))) * m ^ 2 - max 0 ((vhi A Z c a b - vlo A Z c a b) * (1 / t - 1) - vlo A Z c a b) * ((b ^ 3 - a ^ 3) / 3 * (1 / a - 1 / b)) * E ≤ …
    generalize vlo A Z c a b = lo at bd ⊢
    --> lo : ℝ
    --> bd : ∀ (r : ℝ), a ≤ r → r ≤ b → lo * r ^ 2 ≤ A * r ^ 2 - Z * r + c ∧ A * r ^ 2 - Z * r + c ≤ vhi A Z c a b * r ^ 2
    --> ⊢ (t * lo * ((b ^ 3 - a ^ 3) / 3) + …) * m ^ 2 - max 0 ((vhi A Z c a b - lo) * (1 / t - 1) - lo) * … * E ≤ …
    generalize vhi A Z c a b = hi at bd ⊢
    --> hi : ℝ
    --> bd : ∀ (r : ℝ), a ≤ r → r ≤ b → lo * r ^ 2 ≤ A * r ^ 2 - Z * r + c ∧ A * r ^ 2 - Z * r + c ≤ hi * r ^ 2
    --> ⊢ … - max 0 ((hi - lo) * (1 / t - 1) - lo) * … * E ≤ …
    have w0 := le_max_left 0 ((hi-lo)*(1/t-1)-lo)
    --> w0 : 0 ≤ max 0 ((hi - lo) * (1 / t - 1) - lo)
    have w1 := le_max_right 0 ((hi-lo)*(1/t-1)-lo)
    --> w1 : (hi - lo) * (1 / t - 1) - lo ≤ max 0 ((hi - lo) * (1 / t - 1) - lo)
    generalize max 0 ((hi-lo)*(1/t-1)-lo) = w at w0 w1 ⊢
    --> w : ℝ;  w0 : 0 ≤ w;  w1 : (hi - lo) * (1 / t - 1) - lo ≤ w  ⊢ … - w * … * E ≤ …
    have := imono h.le (f := fun r => (((1-t)*A*m^2+t*lo*m^2-2*lo*m^2-w*E*(1/a-1/b)+w*(R a^2-m^2))*r^2-((1-t)*Z*m^2)*r+(1-t)*c*m^2)+(2*lo*m+2*w*(m-R a))*(r^2*R r)) (g := fun r => (A*r^2-Z*r+c)*R r^2) (fun r h1 h2 => by
      --> r : ℝ;  h1 : a ≤ r;  h2 : r ≤ b
      --> ⊢ ((1 - t) * A * m ^ 2 + t * lo * m ^ 2 - 2 * lo * m ^ 2 - w * E * (1 / a - 1 / b) + w * (R a ^ 2 - m ^ 2)) * r ^ 2 - (1 - t) * Z * m ^ 2 * r + (1 - t) * c * m ^ 2 + (2 * lo * m + 2 * w * (m - R a)) * (r ^ 2 * R r) ≤ (A * r ^ 2 - Z * r + c) * R r ^ 2
      obtain ⟨b1,b2⟩ := bd r h1 h2
      --> b1 : lo * r ^ 2 ≤ A * r ^ 2 - Z * r + c;  b2 : A * r ^ 2 - Z * r + c ≤ hi * r ^ 2
      have q : 0 ≤ R r^2-(1-t)*m^2+(1/t-1)*(R r-m)^2 := (by positivity : 0 ≤ (R r-m+t*m)^2/t).trans_eq (by field_simp; /-> ⊢ (R r - m + m * t) ^ 2 = t * (R r ^ 2 - m ^ 2 * (1 - t)) + (R r - m) ^ 2 * (1 - t) -/ ring)
      have t1 : 0 ≤ 1/t-1 := sub_nonneg.2 (one_le_one_div ht ht1)
      linarith [mul_nonneg (sub_nonneg.2 b1) q, mul_nonneg (mul_nonneg (sub_nonneg.2 b2) t1) (sq_nonneg (R r-m)), mul_nonneg (sub_nonneg.2 w1) (sq_nonneg (r*(R r-m))), mul_nonneg (mul_nonneg w0 (sq_nonneg r)) (sub_nonneg.2 (k4 r h1 h2))])
    --> this : ∫ (r : ℝ) in a..b, ((1 - t) * A * m ^ 2 + t * lo * m ^ 2 - 2 * lo * m ^ 2 - w * E * (1 / a - 1 / b) + w * (R a ^ 2 - m ^ 2)) * r ^ 2 - (1 - t) * Z * m ^ 2 * r + (1 - t) * c * m ^ 2 + (2 * lo * m + 2 * w * (m - R a)) * (r ^ 2 * R r) ≤ ∫ (r : ℝ) in a..b, (A * r ^ 2 - Z * r + c) * R r ^ 2
    rw [iadd (by fun_prop) (by fun_prop), poly_int, intervalIntegral.integral_const_mul, hm] at this
    --> this : … * ((b ^ 3 - a ^ 3) / 3) - (1 - t) * Z * m ^ 2 * ((b ^ 2 - a ^ 2) / 2) + (1 - t) * c * m ^ 2 * (b - a) + (2 * lo * m + 2 * w * (m - R a)) * ((b ^ 3 - a ^ 3) / 3 * m) ≤ …
    linarith [mul_nonneg (mul_nonneg w0 hv.le) (sq_nonneg (m-R a))]
  rw [iadd (by fun_prop) (by fun_prop), intervalIntegral.integral_const_mul, ← hE]
  --> ⊢ … ≤ p / 2 * E + ∫ (r : ℝ) in a..b, (A * r ^ 2 - Z * r + c) * R r ^ 2
  linear_combination k5 + k6

structure Grid (a : ℕ) : Prop where
  z : rr a 0 = 0
  pos : 0 < nM a
  lt : ∀ i < nM a, rr a i < rr a (i+1)
open Classical in
noncomputable def cell (a : ℕ) (r : ℝ) : ℕ := Nat.findGreatest (fun i => rr a i ≤ r) (nM a)
lemma cell_le (a r) : cell a r < nM a+1 := Nat.lt_succ_of_le (Nat.findGreatest_le _)
lemma cell_hi {a r} (h : cell a r < nM a) : r < rr a (cell a r+1) := not_le.1 (Nat.findGreatest_is_greatest (P := fun i => rr a i ≤ r) (Nat.lt_succ_self _) h)
@[fun_prop] lemma cell_meas (a) : Measurable (cell a) := measurable_findGreatest fun _ _ => measurableSet_Ici
lemma step_bd (a) (f : ℕ → ℝ) : ∃ C, ∀ r, |f (cell a r)| ≤ C := ⟨∑ i ∈ range (nM a+1), |f i|, fun r => single_le_sum (f := fun i => |f i|) (fun _ _ => abs_nonneg _) (mem_range.2 (cell_le a r))⟩
lemma step_loc (a) (f : ℕ → ℝ) {g : ℝ → ℝ} (hg : Continuous g) : LocallyIntegrable fun r => f (cell a r)*g r := by
  obtain ⟨C,h⟩ := step_bd a f
  --> C : ℝ;  h : ∀ (r : ℝ), |f (cell a r)| ≤ C
  exact locallyIntegrable_iff.2 fun k hk => (hg.continuousOn.integrableOn_compact hk).bdd_mul (Measurable.aestronglyMeasurable (by fun_prop)) (.of_forall h)
variable {a : ℕ}
lemma Grid.lo (G : Grid a) {r} (h : 0 ≤ r) : rr a (cell a r) ≤ r := Nat.findGreatest_spec (P := fun i => rr a i ≤ r) (Nat.zero_le _) (G.z.trans_le h)
lemma Grid.mono (G : Grid a) {i j} (h : i ≤ j) (hj : j ≤ nM a) : rr a i ≤ rr a j := by
  induction j, h using Nat.le_induction with
  --> hj : i ≤ nM a  ⊢ rr a i ≤ rr a i
  | base => rfl
  --> n : ℕ;  hmn✝ : i ≤ n;  ih : n ≤ nM a → rr a i ≤ rr a n;  hj : n + 1 ≤ nM a  ⊢ rr a i ≤ rr a (n + 1)
  | succ n _ ih => exact (ih (by omega)).trans (G.lt n hj).le
lemma Grid.nn (G : Grid a) {i} (h : i ≤ nM a) : 0 ≤ rr a i := G.z ▸ G.mono (Nat.zero_le _) h
lemma Grid.ps (G : Grid a) {i} (h0 : i ≠ 0) (h : i ≤ nM a) : 0 < rr a i := G.z ▸ (G.lt 0 G.pos).trans_le (G.mono (by omega) h)
lemma Grid.eq (G : Grid a) {i r} (h : i ≤ nM a) (h1 : rr a i ≤ r) (h2 : i < nM a → r < rr a (i+1)) : cell a r = i := by
  refine le_antisymm ?_ (Nat.le_findGreatest h h1)
  --> ⊢ cell a r ≤ i
  by_contra! c
  --> c : i < cell a r  ⊢ False
  have := cell_le a r
  --> this : cell a r < nM a + 1
  linarith [h2 (by omega), G.lo ((G.nn h).trans h1), G.mono (i := i+1) c (by omega)]
lemma Grid.split (G : Grid a) (F : ℕ → ℝ → ℝ) (hF : ∀ i, Continuous (F i)) (hi : Integrable (F (nM a))) :
    ∫ r in Set.Ioi 0, F (cell a r) r = (∑ i ∈ range (nM a), ∫ r in rr a i..rr a (i+1), F i r) + ∫ r in Set.Ioi (rr a (nM a)), F (nM a) r := by
  have e (i) (h : i < nM a) : Set.EqOn (F i) (fun r => F (cell a r) r) (Set.Ioo (rr a i) (rr a (i+1))) := fun r hr => by simp only [G.eq h.le hr.1.le fun _ => hr.2]
  have e2 : Set.EqOn (F (nM a)) (fun r => F (cell a r) r) (Set.Ioi (rr a (nM a))) := fun r hr => by simp only [G.eq le_rfl (le_of_lt hr) (by simp)]
  have I (i) (h : i < nM a) : IntervalIntegrable (fun r => F (cell a r) r) volume (rr a i) (rr a (i+1)) :=
    (intervalIntegrable_iff_integrableOn_Ioo_of_le (G.lt i h).le).2 (((hF i).integrableOn_Icc.mono_set Set.Ioo_subset_Icc_self).congr_fun (e i h) measurableSet_Ioo)
  rw [← G.z, ← intervalIntegral.integral_interval_add_Ioi' (IntervalIntegrable.trans_iterate I) (hi.integrableOn.congr_fun e2 measurableSet_Ioi), ← intervalIntegral.sum_integral_adjacent_intervals I, setIntegral_congr_fun measurableSet_Ioi e2]
  --> ⊢ (∑ k ∈ range (nM a), ∫ (x : ℝ) in rr a k..rr a (k + 1), F (cell a x) x) + ∫ (x : ℝ) in Set.Ioi (rr a (nM a)), F (cell a x) x ∂volume = … + ∫ (x : ℝ) in Set.Ioi (rr a (nM a)), F (cell a x) x ∂volume
  congr 1
  --> ⊢ ∑ k ∈ range (nM a), … = ∑ i ∈ range (nM a), …
  refine sum_congr rfl fun i h => ?_
  --> i : ℕ;  h : i ∈ range (nM a)
  --> ⊢ ∫ (x : ℝ) in rr a i..rr a (i + 1), F (cell a x) x = ∫ (r : ℝ) in rr a i..rr a (i + 1), F i r
  rw [mem_range] at h
  --> h : i < nM a
  simp only [intervalIntegral.integral_of_le (G.lt i h).le, integral_Ioc_eq_integral_Ioo]
  --> ⊢ ∫ (x : ℝ) in Set.Ioo (rr a i) (rr a (i + 1)), F (cell a x) x ∂volume = ∫ (r : ℝ) in Set.Ioo (rr a i) (rr a (i + 1)), F i r ∂volume
  exact (setIntegral_congr_fun measurableSet_Ioo (e i h)).symm
noncomputable def cmean (a : ℕ) (R : ℝ → ℝ) (i : ℕ) := (∫ r in rr a i..rr a (i+1), r^2*R r)/vol a i
lemma Grid.cm (G : Grid a) (R) {i} (h : i < nM a) : ∫ r in rr a i..rr a (i+1), r^2*R r = vol a i*cmean a R i := by
  have : 0 < vol a i := div_pos (sub_pos.2 (pow_lt_pow_left₀ (G.lt i h) (G.nn h.le) (by simp))) (by simp)
  rw [cmean, mul_div_cancel₀ _ this.ne']
lemma Grid.step (G : Grid a) {f : ℕ → ℝ} (hf : f (nM a) = 0) {R} (hR : Continuous R) : ∫ r in Set.Ioi 0, r^2*(f (cell a r)*R r) = ∑ i ∈ range (nM a), f i*∫ r in rr a i..rr a (i+1), r^2*R r := by
  rw [G.split (fun i r => r^2*(f i*R r)) (by fun_prop) (by simp [hf])]
  --> ⊢ (∑ i ∈ range (nM a), ∫ (r : ℝ) in rr a i..rr a (i + 1), r ^ 2 * (f i * R r)) + ∫ (r : ℝ) in Set.Ioi (rr a (nM a)), r ^ 2 * (f (nM a) * R r) = …
  simp [hf, mul_left_comm _ (f _)]
structure RadOK (a : ℕ) : Prop extends Grid a where
  a0 : 0 ≤ A1 a 0
  aM : 0 ≤ A1 a (nM a)
  zM : Z0 a (nM a) ≤ A1 a (nM a)*rr a (nM a)
  th : ∀ i < nM a, 0 < the a i ∧ the a i ≤ 1
  p : ∀ i < nM a+1, 0 ≤ prof 0 a i
  k : ∀ l < nL a+1, ∀ i < nM a, (i = 0 ∨ 0 ≤ kk a l i) ∧ 0 ≤ ka a l i ∧ 0 ≤ kb a l i
lemma series_le {x y : ℝ} (hx : 0 ≤ x) (hy : 0 ≤ y) (u v : ℝ) : x*y/(x+y)*(u+v)^2 ≤ x*u^2+y*v^2 := by
  rw [div_mul_eq_mul_div]
  --> ⊢ x * y * (u + v) ^ 2 / (x + y) ≤ x * u ^ 2 + y * v ^ 2
  apply div_le_of_le_mul₀ (by positivity) (by positivity)
  --> ⊢ x * y * (u + v) ^ 2 ≤ (x * u ^ 2 + y * v ^ 2) * (x + y)
  linarith [sq_nonneg (x*u-y*v)]
lemma RadOK.bound (G : RadOK a) {l} (hl : l < nL a+1) {R : ℝ → ℝ} (hR : Test R) :
   quad (nM a) (tri a l) (cmean a R) ≤ radialEnergy (fun r => prof 0 a (cell a r)) (fun r => A1 a (cell a r)-Z0 a (cell a r)/r) l R := by
  have cR := hR.smooth.continuous
  --> cR : Continuous R
  have cD := hR.smooth.continuous_deriv (by simp)
  --> cD : Continuous (deriv R)
  have dR (r) := (hR.smooth.differentiable (by simp) r).hasDerivAt
  --> dR : ∀ (r : ℝ), HasDerivAt R (deriv R r) r
  have c0 (i) (h : i < nM a+1) : 0 ≤ cen a l i := by have := G.p i h; unfold cen; /-> this : 0 ≤ prof 0 a i  ⊢ 0 ≤ prof 0 a i * (↑l * (↑l + 1)) / 2 -/ positivity
  let F (i : ℕ) (r : ℝ) := prof 0 a i/2*(r^2*deriv R r^2)+(A1 a i*r^2-Z0 a i*r+cen a l i)*R r^2
  have cF (i) : Continuous (F i) := by fun_prop
  refine le_trans (b := ∫ r in Set.Ioi 0, F (cell a r) r) ?_ (setIntegral_congr_fun measurableSet_Ioi fun r (hr : 0 < r) => by simp only [F, cen]; field_simp; ring).le
  --> ⊢ quad (nM a) (tri a l) (cmean a R) ≤ ∫ (r : ℝ) in Set.Ioi 0, F (cell a r) r
  rw [G.split F cF ((cF _).integrable_of_hasCompactSupport (by
    --> ⊢ HasCompactSupport (F (nM a))
    simp only [F, sq]; /-> ⊢ HasCompactSupport fun r => prof 0 a (nM a) / 2 * (r * r * (deriv R r * deriv R r)) + (A1 a (nM a) * (r * r) - Z0 a (nM a) * r + cen a l (nM a)) * (R r * R r) -/ exact hR.compact.deriv.mul_left.mul_left.mul_left.add hR.compact.mul_left.mul_left))]
  --> ⊢ quad (nM a) (tri a l) (cmean a R) ≤ (∑ i ∈ range (nM a), ∫ (r : ℝ) in rr a i..rr a (i + 1), F i r) + ∫ (r : ℝ) in Set.Ioi (rr a (nM a)), F (nM a) r
  refine le_add_of_le_of_nonneg ?_ (setIntegral_nonneg measurableSet_Ioi fun r (hr : _ < r) => ?_)
  swap
  --> r : ℝ;  hr : rr a (nM a) < r  ⊢ 0 ≤ F (nM a) r
  · have := G.p (nM a) (by omega)
    --> this : 0 ≤ prof 0 a (nM a)
    have r0 := (G.nn le_rfl).trans hr.le
    --> r0 : 0 ≤ r
    have : 0 ≤ A1 a (nM a)*r^2-Z0 a (nM a)*r+cen a l (nM a) := by
      linarith [c0 (nM a) (by omega), mul_le_mul_of_nonneg_right (G.zM.trans (mul_le_mul_of_nonneg_left hr.le G.aM)) r0]
    simp only [F]; /-> ⊢ 0 ≤ prof 0 a (nM a) / 2 * (r ^ 2 * deriv R r ^ 2) + (A1 a (nM a) * r ^ 2 - Z0 a (nM a) * r + cen a l (nM a)) * R r ^ 2 -/ positivity
  --> ⊢ quad (nM a) (tri a l) (cmean a R) ≤ ∑ i ∈ range (nM a), ∫ (r : ℝ) in rr a i..rr a (i + 1), F i r
  have cm := fun i h => G.cm R (i := i) h
  --> cm : ∀ i < nM a, ∫ (r : ℝ) in rr a i..rr a (i + 1), r ^ 2 * R r = vol a i * cmean a R i
  generalize cmean a R = m at cm
  --> m : ℕ → ℝ;  cm : ∀ i < nM a, ∫ (r : ℝ) in rr a i..rr a (i + 1), r ^ 2 * R r = vol a i * m i
  --> ⊢ quad (nM a) (tri a l) m ≤ ∑ i ∈ range (nM a), ∫ (r : ℝ) in rr a i..rr a (i + 1), F i r
  have C (i) (h : i < nM a) : wd a l i*m i^2+ka a l i*(m i-R (rr a i))^2+kb a l i*(R (rr a (i+1))-m i)^2 ≤ ∫ r in rr a i..rr a (i+1), F i r := by
    by_cases i0 : i = 0
    --> i0 : i = 0
    · subst i0
      --> h : 0 < nM a
      --> ⊢ wd a l 0 * m 0 ^ 2 + ka a l 0 * (m 0 - R (rr a 0)) ^ 2 + kb a l 0 * (R (rr a (0 + 1)) - m 0) ^ 2 ≤ ∫ (r : ℝ) in rr a 0..rr a (0 + 1), F 0 r
      have := imono (G.lt 0 h).le (f := fun r => ((-A1 a 0*m 0^2)*r^2-0*r+0)+(2*A1 a 0*m 0)*(r^2*R r)) (g := F 0) (fun r _ _ => by
        --> r : ℝ;  x✝¹ : rr a 0 ≤ r;  x✝ : r ≤ rr a (0 + 1)
        --> ⊢ -A1 a 0 * m 0 ^ 2 * r ^ 2 - 0 * r + 0 + 2 * A1 a 0 * m 0 * (r ^ 2 * R r) ≤ F 0 r
        simp only [F, Z0, if_true]
        --> ⊢ … ≤ prof 0 a 0 / 2 * (r ^ 2 * deriv R r ^ 2) + (A1 a 0 * r ^ 2 - 0 * r + cen a l 0) * R r ^ 2
        linarith [mul_nonneg (c0 0 (by omega)) (sq_nonneg (R r)), mul_nonneg G.a0 (sq_nonneg (r*(R r-m 0))), mul_nonneg (G.p 0 (by omega)) (sq_nonneg (r*deriv R r))])
      --> this : ∫ (r : ℝ) in rr a 0..rr a (0 + 1), -A1 a 0 * m 0 ^ 2 * r ^ 2 - 0 * r + 0 + 2 * A1 a 0 * m 0 * (r ^ 2 * R r) ≤ ∫ (r : ℝ) in rr a 0..rr a (0 + 1), F 0 r
      rw [iadd (by fun_prop) (by fun_prop), poly_int, intervalIntegral.integral_const_mul, cm 0 h] at this
      --> this : -A1 a 0 * m 0 ^ 2 * ((rr a (0 + 1) ^ 3 - rr a 0 ^ 3) / 3) - 0 * ((rr a (0 + 1) ^ 2 - rr a 0 ^ 2) / 2) + 0 * (rr a (0 + 1) - rr a 0) + 2 * A1 a 0 * m 0 * (vol a 0 * m 0) ≤ …
      simp only [wd, ka, kb, if_true, vol] at this ⊢
      --> this : … + 2 * A1 a 0 * m 0 * ((rr a (0 + 1) ^ 3 - rr a 0 ^ 3) / 3 * m 0) ≤ …
      --> ⊢ A1 a 0 * ((rr a (0 + 1) ^ 3 - rr a 0 ^ 3) / 3) * m 0 ^ 2 + 0 * (m 0 - R (rr a 0)) ^ 2 + 0 * (R (rr a (0 + 1)) - m 0) ^ 2 ≤ …
      linarith
    --> i0 : ¬i = 0
    · simp only [wd, ka, kb, if_neg i0]
      --> ⊢ cw (A1 a i) (Z0 a i) (cen a l i) (rr a i) (rr a (i + 1)) (the a i) * m i ^ 2 + kk a l i / -cb (rr a (i + 1)) (rr a i) * (m i - R (rr a i)) ^ 2 + kk a l i / cb (rr a i) (rr a (i + 1)) * (R (rr a (i + 1)) - m i) ^ 2 ≤ …
      exact cell_bound (G.ps i0 h.le) (G.lt i h) dR cD _ _ _ _ _ _ (c0 i (by omega)) (G.th i h).1 (G.th i h).2 ((G.k l hl i h).1.resolve_left i0) (cm i h)
  let T i := (wd a l i+(if i+1 < nM a then kc a l i else 0)+(if i = 0 then 0 else kc a l (i-1)))*m i^2 - if i+1 < nM a then 2*kc a l i*m i*m (i+1) else 0
  have q : quad (nM a) (tri a l) m = ∑ i ∈ range (nM a), T i := sum_congr rfl fun i h => by
    --> i : ℕ;  h : i ∈ range (nM a)  ⊢ ∑ j ∈ range (nM a), m i * tri a l i j * m j = T i
    simp only [tri, mul_sub, sub_mul, mul_ite, ite_mul, mul_zero, zero_mul, sum_sub_distrib, Finset.sum_ite_eq', Finset.sum_ite_eq, h, if_true]
    --> ⊢ (m i * ((wd a l i + if i + 1 < nM a then kc a l i else 0) + if i = 0 then 0 else kc a l (i - 1)) * m i - if i + 1 ∈ range (nM a) then m i * (2 * kc a l i) * m (i + 1) else 0) = T i
    simp only [mem_range, T]; /-> ⊢ (… - if i + 1 < nM a then m i * (2 * kc a l i) * m (i + 1) else 0) = ((wd a l i + if i + 1 < nM a then kc a l i else 0) + if i = 0 then 0 else kc a l (i - 1)) * m i ^ 2 - if i + 1 < nM a then 2 * kc a l i * m i * m (i + 1) else 0 -/ split_ifs <;> ring
  have I (n) (h : n < nM a) : ∑ i ∈ range n, T i + (wd a l n+(if n = 0 then 0 else kc a l (n-1)))*m n^2+kb a l n*(R (rr a (n+1))-m n)^2 ≤ ∑ i ∈ range (n+1), ∫ r in rr a i..rr a (i+1), F i r := by
    induction n with
    --> h : 0 < nM a
    --> ⊢ ∑ i ∈ range 0, T i + (wd a l 0 + if 0 = 0 then 0 else kc a l (0 - 1)) * m 0 ^ 2 + kb a l 0 * (R (rr a (0 + 1)) - m 0) ^ 2 ≤ ∑ i ∈ range (0 + 1), …
    | zero => simpa [ka] using C 0 h
    | succ n ih =>
      --> ih : n < nM a → ∑ i ∈ range n, T i + (wd a l n + if n = 0 then 0 else kc a l (n - 1)) * m n ^ 2 + kb a l n * (R (rr a (n + 1)) - m n) ^ 2 ≤ ∑ i ∈ range (n + 1), ∫ (r : ℝ) in rr a i..rr a (i + 1), F i r
      --> h : n + 1 < nM a
      --> ⊢ ∑ i ∈ range (n + 1), T i + (wd a l (n + 1) + if n + 1 = 0 then 0 else kc a l (n + 1 - 1)) * m (n + 1) ^ 2 + kb a l (n + 1) * (R (rr a (n + 1 + 1)) - m (n + 1)) ^ 2 ≤ ∑ i ∈ range (n + 1 + 1), …
      rw [sum_range_succ T, sum_range_succ _ (n+1)]
      --> ⊢ ∑ x ∈ range n, T x + T n + … + … ≤ (∑ x ∈ range (n + 1), ∫ (r : ℝ) in rr a x..rr a (x + 1), F x r) + ∫ (r : ℝ) in rr a (n + 1)..rr a (n + 1 + 1), F (n + 1) r
      have s : kc a l n*_ ≤ _ := series_le (G.k l hl n (by omega)).2.2 (G.k l hl _ h).2.1 (R (rr a (n+1))-m n) (m (n+1)-R (rr a (n+1)))
      --> s : kc a l n * (R (rr a (n + 1)) - m n + (m (n + 1) - R (rr a (n + 1)))) ^ 2 ≤ kb a l n * (R (rr a (n + 1)) - m n) ^ 2 + ka a l (n + 1) * (m (n + 1) - R (rr a (n + 1))) ^ 2
      have := ih (by omega)
      --> this : ∑ i ∈ range n, T i + (wd a l n + if n = 0 then 0 else kc a l (n - 1)) * m n ^ 2 + kb a l n * (R (rr a (n + 1)) - m n) ^ 2 ≤ ∑ i ∈ range (n + 1), ∫ (r : ℝ) in rr a i..rr a (i + 1), F i r
      generalize ∑ i ∈ range n, T i = S at *
      --> S : ℝ;  ih : n < nM a → S + … + … ≤ …
      --> this : S + (wd a l n + if n = 0 then 0 else kc a l (n - 1)) * m n ^ 2 + kb a l n * (R (rr a (n + 1)) - m n) ^ 2 ≤ ∑ i ∈ range (n + 1), ∫ (r : ℝ) in rr a i..rr a (i + 1), F i r
      --> ⊢ S + T n + … + … ≤ …
      simp only [T, if_pos h, Nat.add_one_ne_zero, if_false, Nat.add_sub_cancel]
      --> ⊢ S + ((wd a l n + kc a l n + if n = 0 then 0 else kc a l (n - 1)) * m n ^ 2 - 2 * kc a l n * m n * m (n + 1)) + (wd a l (n + 1) + kc a l n) * m (n + 1) ^ 2 + … ≤ …
      linarith [C _ h]
  obtain ⟨n,hn⟩ := Nat.exists_eq_add_one.2 G.pos
  --> n : ℕ;  hn : nM a = n + 1
  have := I n (by omega)
  --> this : ∑ i ∈ range n, T i + (wd a l n + if n = 0 then 0 else kc a l (n - 1)) * m n ^ 2 + kb a l n * (R (rr a (n + 1)) - m n) ^ 2 ≤ ∑ i ∈ range (n + 1), ∫ (r : ℝ) in rr a i..rr a (i + 1), F i r
  rw [q, hn, sum_range_succ T]
  --> ⊢ ∑ x ∈ range n, T x + T n ≤ ∑ i ∈ range (n + 1), ∫ (r : ℝ) in rr a i..rr a (i + 1), F i r
  generalize ∑ i ∈ range n, T i = S at *
  --> S : ℝ
  --> this : S + (wd a l n + if n = 0 then 0 else kc a l (n - 1)) * m n ^ 2 + kb a l n * (R (rr a (n + 1)) - m n) ^ 2 ≤ ∑ i ∈ range (n + 1), ∫ (r : ℝ) in rr a i..rr a (i + 1), F i r
  --> ⊢ S + T n ≤ ∑ i ∈ range (n + 1), ∫ (r : ℝ) in rr a i..rr a (i + 1), F i r
  simp only [T, hn, lt_irrefl, if_false]
  --> ⊢ S + ((wd a l n + 0 + if n = 0 then 0 else kc a l (n - 1)) * m n ^ 2 - 0) ≤ …
  linarith [mul_nonneg (G.k l hl n (by omega)).2.2 (sq_nonneg (R (rr a (n+1))-m n))]
end
end

-- Module Mode
section
section
open QM Finset QM.Fock
set_option maxHeartbeats 4000000 in
lemma car_bound {V : Type*} [SeminormedAddCommGroup V] [InnerProductSpace ℝ V]
  (c d : Fin 4 → V →ₗ[ℝ] V) (ad : ∀ i x y, inner ℝ (c i x) y = inner ℝ x (d i y))
  (cc : ∀ i j x, c i (c j x) = - c j (c i x)) (dd : ∀ i j x, d i (d j x) = - d j (d i x))
  (dc : ∀ i j x, d i (c j x) = (if i = j then x else 0) - c j (d i x))
  (v K : V) (hv : inner ℝ v v = 1) (t l : ℝ) (ht : 0 < t) (ht2 : t ≤ 2) (h0 : 0 ≤ l) (h1 : l ≤ 1)
  (hK : K = (c 1 (d 0 v) - c 0 (d 1 v)) + (c 3 (d 2 v) - c 2 (d 3 v))) :
  inner ℝ K K ≤ 2+2*t+((1/t-t+2)*l-1)*(2-(inner ℝ (d 0 v) (d 0 v)+inner ℝ (d 2 v) (d 2 v)))
    +((1/t-t+2)*(1-l)-1)*(inner ℝ (d 1 v) (d 1 v)+inner ℝ (d 3 v) (d 3 v)) := by
  have ad' (i x y) : inner ℝ (d i x) y = inner ℝ x (c i y) := by rw [real_inner_comm, ← ad, real_inner_comm]
  have z (x : V) (h : x = -x) : x = 0 := by linear_combination (norm := module) (1/2:ℝ) • h
  have c0 (i x) := z _ (cc i i x)
  --> c0 : ∀ (i : Fin 4) (x : V), (c i) ((c i) x) = 0
  have d0 (i x) := z _ (dd i i x)
  --> d0 : ∀ (i : Fin 4) (x : V), (d i) ((d i) x) = 0
  have c1 (i j x) (_ : j < i) := cc i j x
  --> c1 : ∀ (i j : Fin 4) (x : V), j < i → (c i) ((c j) x) = -(c j) ((c i) x)
  have d1 (i j x) (_ : j < i) := dd i j x
  --> d1 : ∀ (i j : Fin 4) (x : V), j < i → (d i) ((d j) x) = -(d j) ((d i) x)
  have P (x : V) : 0 ≤ inner ℝ x x := real_inner_self_nonneg
  let A x := c 0 (d 1 x)
  let B x := c 2 (d 3 x)
  let e x := c 1 (d 0 (A x))
  let f x := c 3 (d 2 (B x))
  have F1 := P (A (v - f v) - B (v - e v))
  --> F1 : 0 ≤ inner ℝ (A (v - f v) - B (v - e v)) (A (v - f v) - B (v - e v))
  have F2 := P (t • ((v - f v) - e (v - f v)) + A (B v))
  --> F2 : 0 ≤ inner ℝ (t • (v - f v - e (v - f v)) + A (B v)) (t • (v - f v - e (v - f v)) + A (B v))
  have F3 := P (e v - f v)
  --> F3 : 0 ≤ inner ℝ (e v - f v) (e v - f v)
  have F4 := add_nonneg (P (c 0 (c 1 v))) (P (c 2 (c 3 v)))
  --> F4 : 0 ≤ inner ℝ ((c 0) ((c 1) v)) ((c 0) ((c 1) v)) + inner ℝ ((c 2) ((c 3) v)) ((c 2) ((c 3) v))
  have F5 := add_nonneg (P (d 0 (d 1 v))) (P (d 2 (d 3 v)))
  --> F5 : 0 ≤ inner ℝ ((d 0) ((d 1) v)) ((d 0) ((d 1) v)) + inner ℝ ((d 2) ((d 3) v)) ((d 2) ((d 3) v))
  have hm : 0 ≤ 1/t-t+2 := by have := one_div_pos.2 ht; /-> this : 0 < 1 / t -/ linarith
  have S := add_nonneg (add_nonneg (add_nonneg (mul_nonneg zero_le_two F1) (mul_nonneg (by positivity : 0 ≤ 2/t) F2)) (mul_nonneg (by positivity : 0 ≤ (t-1)^2/t) F3)) (mul_nonneg hm (add_nonneg (mul_nonneg h0 F4) (mul_nonneg (sub_nonneg.2 h1) F5)))
  rw [← sub_nonneg]
  --> ⊢ 0 ≤ … - inner ℝ K K
  refine S.trans_eq ?_
  simp (maxSteps := 10000000) only [hK, A, B, e, f, dc, c0, d0, c1, d1, Fin.reduceLT, Fin.reduceEq, ↓reduceIte, map_add, map_sub, map_neg, map_zero, map_smul, sub_zero, zero_sub, neg_neg, neg_zero, add_zero, zero_add, smul_zero,
    inner_add_left, inner_add_right, inner_sub_left, inner_sub_right, inner_neg_left, inner_neg_right, real_inner_smul_left, real_inner_smul_right, inner_zero_left, inner_zero_right, ad, ad', hv]
  field_simp
  ring

noncomputable def RD (ψ : Config 21 → ℝ) (f g : Space → ℝ) := ∑ i, rdm₁ ψ i f g
lemma RD_eq {ψ : Config 21 → ℝ} (hP : Pauli 11 ψ) (hψ : Rapid ψ) {f g} (hf : Rapid f) (hg : Rapid g) :
   RD ψ f g = inner ℝ (destroy 0 f (embed 11 ψ)) (destroy 0 g (embed 11 ψ)) + inner ℝ (destroy 1 f (embed 11 ψ)) (destroy 1 g (embed 11 ψ)) := by
  simp only [inner_destroy₁ _ hP hψ hf hg, RD, spinRdm₁]
  --> ⊢ ∑ i, rdm₁ ψ i f g = ∑ i with spin 11 i = 0, rdm₁ ψ i f g + ∑ i with spin 11 i = 1, rdm₁ ψ i f g
  rw [sum_by_spin 11, sum_range_succ, sum_range_one]
lemma RD_le {ψ : Config 21 → ℝ} (hP : Pauli 11 ψ) (hψ : Rapid ψ) (hn : ∫ x, ψ x^2 = 1) {f} (hf : Rapid f) : RD ψ f f ≤ 2 * ∫ x, f x * f x := by
  have h s := spinRdm₁_le s hP hψ hf
  --> h : ∀ (s : ℕ), spinRdm₁ 11 ψ s f f ≤ (∫ (y : Space), f y ^ 2) * ∫ (x : Config 21), ψ x ^ 2
  simp only [hn, spinRdm₁] at h
  --> h : ∀ (s : ℕ), ∑ i with spin 11 i = s, rdm₁ ψ i f f ≤ (∫ (y : Space), f y ^ 2) * 1
  rw [RD, sum_by_spin 11, sum_range_succ, sum_range_one]
  --> ⊢ ∑ i with spin 11 i = 0, rdm₁ ψ i f f + ∑ i with spin 11 i = 1, rdm₁ ψ i f f ≤ 2 * ∫ (x : Space), f x * f x
  simp only [← sq]; /-> ⊢ ∑ i with spin 11 i = 0, rdm₁ ψ i f f + ∑ i with spin 11 i = 1, rdm₁ ψ i f f ≤ 2 * ∫ (x : Space), f x ^ 2 -/ linarith [h 0, h 1]

lemma mode_bound {ψ : Config 21 → ℝ} (hP : Pauli 11 ψ) (hψ : Rapid ψ) (hn : ∫ x, ψ x^2 = 1) {f u g : Space → ℝ} (hf : Rapid f) (hu : Rapid u)
  (hg : Measurable g) {C} (hC : ∀ x, |g x| ≤ C) (ff : ∫ x, f x*f x = 1) (uu : ∫ x, u x*u x = 1) (fu : ∫ x, f x*u x = 0)
  (a t l : ℝ) (ht : 0 < t) (ht2 : t ≤ 2) (h0 : 0 ≤ l) (h1 : l ≤ 1) :
  (a*RD ψ f (fun x => g x*u x) + a^2/2*((1/t-t+2)*l-1)*RD ψ f f) - (a*RD ψ u (fun x => g x*f x) + a^2/2*((1/t-t+2)*(1-l)-1)*RD ψ u u)
   - a^2*(1+t+((1/t-t+2)*l-1)) ≤ 1/2 * ∫ x, (∑ i, g (x i))*(∑ i, g (x i))*ψ x^2 := by
  have uf : ∫ x, u x*f x = 0 := by simpa only [mul_comm] using fu
  have sg := Slow.of_bounded hg C hC
  --> sg : Slow g
  have B := car_bound (V := Fock) (fun i => create (![0,0,1,1] i) (![f,u,f,u] i)) (fun i => destroy (![0,0,1,1] i) (![f,u,f,u] i))
    (fun _ _ _ => inner_create ..) (fun _ _ _ => create_create ..) (fun _ _ _ => destroy_destroy ..)
    (by intro i j x; fin_cases i <;> fin_cases j <;> simp [destroy_create, hf, hu, ff, uu, fu, uf]) (embed 11 ψ) _
    (by rw [inner_embed hP hψ hψ]; simpa only [sq] using hn) t l ht ht2 h0 h1 rfl
  simp only [Matrix.cons_val] at B
  let G (x : Fock) := number 0 g x + number 1 g x
  have sy (s x y) := inner_number s x y hg hC
  --> sy : ∀ (s : ℕ) (x y : Fock), inner ℝ ((number s g) x) y = inner ℝ x ((number s g) y)
  have GG : inner ℝ (G (embed 11 ψ)) (G (embed 11 ψ)) = ∫ x, (∑ i, g (x i))*(∑ i, g (x i))*ψ x^2 := by
    have sl (i) : Slow fun x : Config 21 => g (x i) := .of_bounded (by fun_prop) C fun x => hC _
    simp only [G, inner_add_left, inner_add_right, sy]
    --> ⊢ inner ℝ (embed 11 ψ) ((number 0 g) ((number 0 g) (embed 11 ψ))) + inner ℝ (embed 11 ψ) ((number 1 g) ((number 0 g) (embed 11 ψ))) + (inner ℝ (embed 11 ψ) ((number 0 g) ((number 1 g) (embed 11 ψ))) + inner ℝ (embed 11 ψ) ((number 1 g) ((number 1 g) (embed 11 ψ)))) = …
    simp (disch := fun_prop) only [fun s (χ : Config 21 → ℝ) (h : Rapid χ) => number_embed (up := 11) s h hg hC, inner_embed hP hψ]
    rw [← integral_add, ← integral_add, ← integral_add]
    --> ⊢ ∫ (a : Config 21), ψ a * ((∑ i with spin 11 i = 0, g (a i)) * ((∑ i with spin 11 i = 0, g (a i)) * ψ a)) + ψ a * ((∑ i with spin 11 i = 1, g (a i)) * ((∑ i with spin 11 i = 0, g (a i)) * ψ a)) + (ψ a * ((∑ i with spin 11 i = 0, g (a i)) * ((∑ i with spin 11 i = 1, g (a i)) * ψ a)) + ψ a * ((∑ i with spin 11 i = 1, g (a i)) * ((∑ i with spin 11 i = 1, g (a i)) * ψ a))) = …
    · congr 1; ext x; rw [sum_by_spin 11 (fun i => g (x i)), sum_range_succ, sum_range_one]; /-> x : Config 21  ⊢ (long) -/ ring
    --> ⊢ Integrable (fun a => ψ a * ((∑ i with spin 11 i = 0, g (a i)) * ((∑ i with spin 11 i = 0, g (a i)) * ψ a)) + ψ a * ((∑ i with spin 11 i = 1, g (a i)) * ((∑ i with spin 11 i = 0, g (a i)) * ψ a))) volume
    all_goals fun_prop
  simp (disch := fun_prop) only [RD_eq hP hψ]
  rw [← GG]
  generalize embed 11 ψ = v at *
  --> v : Fock;  GG : inner ℝ (G v) (G v) = ∫ (x : Config 21), ((∑ i, g (x i)) * ∑ i, g (x i)) * ψ x ^ 2
  --> ⊢ (long)
  have cm (s) (hs : s < 2) : inner ℝ (create s u (destroy s f v) - create s f (destroy s u v)) (G v) = inner ℝ (destroy s f v) (destroy s (fun x => g x*u x) v) - inner ℝ (destroy s u v) (destroy s (fun x => g x*f x) v) := by
    have k r := sy r (destroy s f v) (destroy s u v)
    --> k : ∀ (r : ℕ), inner ℝ ((number r g) ((destroy s f) v)) ((destroy s u) v) = inner ℝ ((destroy s f) v) ((number r g) ((destroy s u) v))
    simp only [real_inner_comm (destroy s u v), number_destroy _ _ _ hf hg hC, number_destroy _ _ _ hu hg hC, inner_sub_right] at k
    --> k : ∀ (r : ℕ), inner ℝ ((destroy s u) v) ((destroy s f) ((number r g) v)) - inner ℝ ((destroy s u) v) (if s = r then (destroy s fun y => g y * f y) v else 0) = inner ℝ ((destroy s f) v) ((destroy s u) ((number r g) v)) - inner ℝ ((destroy s f) v) (if s = r then (destroy s fun y => g y * u y) v else 0)
    simp only [G, inner_sub_left, inner_create, inner_add_right]
    --> ⊢ inner ℝ ((destroy s f) v) ((destroy s u) ((number 0 g) v)) - inner ℝ ((destroy s u) v) ((destroy s f) ((number 0 g) v)) + (inner ℝ ((destroy s f) v) ((destroy s u) ((number 1 g) v)) - inner ℝ ((destroy s u) v) ((destroy s f) ((number 1 g) v))) = …
    have k0 := k 0
    --> k0 : inner ℝ ((destroy s u) v) ((destroy s f) ((number 0 g) v)) - inner ℝ ((destroy s u) v) (if s = 0 then (destroy s fun y => g y * f y) v else 0) = inner ℝ ((destroy s f) v) ((destroy s u) ((number 0 g) v)) - inner ℝ ((destroy s f) v) (if s = 0 then (destroy s fun y => g y * u y) v else 0)
    have k1 := k 1
    --> k1 : inner ℝ ((destroy s u) v) ((destroy s f) ((number 1 g) v)) - inner ℝ ((destroy s u) v) (if s = 1 then (destroy s fun y => g y * f y) v else 0) = inner ℝ ((destroy s f) v) ((destroy s u) ((number 1 g) v)) - inner ℝ ((destroy s f) v) (if s = 1 then (destroy s fun y => g y * u y) v else 0)
    interval_cases s <;> simp only [↓reduceIte, zero_ne_one, one_ne_zero, inner_zero_right] at k0 k1 <;> linarith
  have cm2 := congrArg₂ (·+·) (cm 0 (by omega)) (cm 1 (by omega))
  --> cm2 : inner ℝ ((create 0 u) ((destroy 0 f) v) - (create 0 f) ((destroy 0 u) v)) (G v) + inner ℝ ((create 1 u) ((destroy 1 f) v) - (create 1 f) ((destroy 1 u) v)) (G v) = inner ℝ ((destroy 0 f) v) ((destroy 0 fun x => g x * u x) v) - inner ℝ ((destroy 0 u) v) ((destroy 0 fun x => g x * f x) v) + (inner ℝ ((destroy 1 f) v) ((destroy 1 fun x => g x * u x) v) - inner ℝ ((destroy 1 u) v) ((destroy 1 fun x => g x * f x) v))
  --> ⊢ (long)
  simp only [← inner_add_left] at cm2
  --> cm2 : inner ℝ ((create 0 u) ((destroy 0 f) v) - (create 0 f) ((destroy 0 u) v) + …) (G v) = …
  --> ⊢ (long)
  generalize (create 0 u (destroy 0 f v) - create 0 f (destroy 0 u v)) + _ = K at B cm2
  --> K : Fock
  --> B : inner ℝ K K ≤ 2 + 2 * t + ((1 / t - t + 2) * l - 1) * (2 - (inner ℝ ((destroy 0 f) v) ((destroy 0 f) v) + inner ℝ ((destroy 1 f) v) ((destroy 1 f) v))) + ((1 / t - t + 2) * (1 - l) - 1) * (inner ℝ ((destroy 0 u) v) ((destroy 0 u) v) + inner ℝ ((destroy 1 u) v) ((destroy 1 u) v))
  --> cm2 : inner ℝ K (G v) = …  ⊢ (long)
  have P := real_inner_self_nonneg (x := G v - a • K)
  --> P : 0 ≤ inner ℝ (G v - a • K) (G v - a • K)  ⊢ (long)
  simp only [inner_sub_left, inner_sub_right, real_inner_smul_left, real_inner_smul_right, real_inner_comm K (G v), cm2] at P
  linarith [mul_le_mul_of_nonneg_left B (sq_nonneg a)]
end
end

-- Module Zon
section
section
open QM Finset Numerics
lemma ch_re (z : ℂ) (m : ℕ) : Ch z.re (Complex.normSq z) m = (z^m).re := by
  induction m using Nat.twoStepInduction with
  | zero => simp [Ch]
  | one => simp [Ch]
  | more n a b => rw [Ch, a, b]; simp [pow_succ, Complex.normSq_apply]; ring
lemma sum_pm (f : ℤ → ℝ) (l : ℕ) : ∑ m ∈ Icc (-l:ℤ) l, f m = ∑ m ∈ range (l+1), if m = 0 then f 0 else f m + f (-m) := by
  induction l with
  --> ⊢ ∑ m ∈ Icc (-↑0) ↑0, f m = ∑ m ∈ range (0 + 1), if m = 0 then f 0 else f ↑m + f (-↑m)
  | zero => simp
  | succ l ih =>
    --> ih : ∑ m ∈ Icc (-↑l) ↑l, f m = ∑ m ∈ range (l + 1), if m = 0 then f 0 else f ↑m + f (-↑m)
    --> ⊢ ∑ m ∈ Icc (-↑(l + 1)) ↑(l + 1), f m = ∑ m ∈ range (l + 1 + 1), if m = 0 then f 0 else f ↑m + f (-↑m)
    rw [sum_range_succ, ← ih, show Icc (-(l+1:ℕ):ℤ) (l+1:ℕ) = insert ((l+1:ℕ):ℤ) (insert (-(l+1:ℕ):ℤ) (Icc (-l:ℤ) l)) by ext; simp; omega, sum_insert (by simp; omega), sum_insert (by simp)]
    --> ⊢ f ↑(l + 1) + (f (-↑(l + 1)) + ∑ x ∈ Icc (-↑l) ↑l, f x) = ∑ m ∈ Icc (-↑l) ↑l, f m + if l + 1 = 0 then f 0 else f ↑(l + 1) + f (-↑(l + 1))
    simp; /-> ⊢ f (↑l + 1) + (f (-1 + -↑l) + ∑ x ∈ Icc (-↑l) ↑l, f x) = ∑ x ∈ Icc (-↑l) ↑l, f x + (f (↑l + 1) + f (-1 + -↑l)) -/ ring
lemma addition {l : ℕ} (hl : l < 21) {x y : Space} (hx : ‖x‖ = 1) (hy : ‖y‖ = 1) : ∑ m ∈ Icc (-l:ℤ) l, solidHarmonic l m x*solidHarmonic l m y = kap l*Leg l (inner ℝ x y) := by
  have nx := EuclideanSpace.real_norm_sq_eq x
  --> nx : ‖x‖ ^ 2 = ∑ i, x.ofLp i ^ 2
  have ny := EuclideanSpace.real_norm_sq_eq y
  --> ny : ‖y‖ ^ 2 = ∑ i, y.ofLp i ^ 2
  simp only [Fin.sum_univ_three, hx, hy] at nx ny
  --> nx : 1 ^ 2 = x.ofLp 0 ^ 2 + x.ofLp 1 ^ 2 + x.ofLp 2 ^ 2
  --> ny : 1 ^ 2 = y.ofLp 0 ^ 2 + y.ofLp 1 ^ 2 + y.ofLp 2 ^ 2
  let z : ℂ := (x 0+x 1*Complex.I)*(starRingEnd ℂ) (y 0+y 1*Complex.I)
  have e : inner ℝ x y = z.re+x 2*y 2 := by simp [z, PiLp.inner_apply, Fin.sum_univ_three]; /-> ⊢ y.ofLp 0 * x.ofLp 0 + y.ofLp 1 * x.ofLp 1 + y.ofLp 2 * x.ofLp 2 = x.ofLp 0 * y.ofLp 0 + x.ofLp 1 * y.ofLp 1 + x.ofLp 2 * y.ofLp 2 -/ ring
  have q : (1-x 2^2)*(1-y 2^2) = Complex.normSq z := by
    simp only [z, map_mul, Complex.normSq_conj, Complex.normSq_add_mul_I]; /-> ⊢ (1 - x.ofLp 2 ^ 2) * (1 - y.ofLp 2 ^ 2) = (x.ofLp 0 ^ 2 + x.ofLp 1 ^ 2) * (y.ofLp 0 ^ 2 + y.ofLp 1 ^ 2) -/ congr 1 <;> linarith
  rw [sum_pm, e, ← addp l hl, mul_sum, q]
  --> ⊢ (∑ m ∈ range (l + 1), if m = 0 then solidHarmonic l 0 x * solidHarmonic l 0 y else solidHarmonic l (↑m) x * solidHarmonic l (↑m) y + solidHarmonic l (-↑m) x * solidHarmonic l (-↑m) y) = ∑ i ∈ range (l + 1), kap l * ((if i = 0 then 1 else 2) * aco l i (x.ofLp 2) (y.ofLp 2) * Ch z.re (Complex.normSq z) i)
  refine sum_congr rfl fun m _ => ?_
  --> m : ℕ;  x✝ : m ∈ range (l + 1)
  --> ⊢ (if m = 0 then … else …) = kap l * ((if m = 0 then 1 else 2) * aco l m (x.ofLp 2) (y.ofLp 2) * Ch z.re (Complex.normSq z) m)
  have s (a b c : ℝ) (h : 0 ≤ a) : √a*b*(√a*c) = a*(b*c) := by rw [mul_mul_mul_comm, Real.mul_self_sqrt h]
  rw [ch_re]
  --> ⊢ … = kap l * (… * (z ^ m).re)
  simp only [z, mul_pow, ← map_pow, solidHarmonic, hx, hy, one_pow, aco, kap]
  generalize (x 0+x 1*Complex.I : ℂ) = u
  --> u : ℂ  ⊢ (long)
  generalize (y 0+y 1*Complex.I : ℂ) = v
  --> v : ℂ  ⊢ (long)
  by_cases h : m = 0
  --> h : m = 0  ⊢ (long)
  · subst h; simp only [if_true]; rw [s _ _ _ (by positivity)]; simp; /-> x✝ : 0 ∈ range (l + 1)  ⊢ (2 * ↑l + 1) * ↑l.factorial / (4 * Real.pi * ↑l.factorial) * (legendreFactor 0 (x.ofLp 2) 1 l * legendreFactor 0 (y.ofLp 2) 1 l) = (2 * ↑l + 1) / (4 * Real.pi) * (↑l.factorial / ↑l.factorial * (legendreFactor 0 (x.ofLp 2) 1 l * legendreFactor 0 (y.ofLp 2) 1 l)) -/ field_simp
  --> h : ¬m = 0  ⊢ (long)
  · simp only [h, if_false, neg_eq_zero, Nat.cast_eq_zero]
    rw [s _ _ _ (by positivity), s _ _ _ (by positivity)]; simp [h, -map_pow]; field_simp; /-> ⊢ legendreFactor m (x.ofLp 2) 1 (l - m) * legendreFactor m (y.ofLp 2) 1 (l - m) * ((u ^ m).re * (v ^ m).re + (u ^ m).im * (v ^ m).im) * 4 = 2 ^ 2 * legendreFactor m (x.ofLp 2) 1 (l - m) * legendreFactor m (y.ofLp 2) 1 (l - m) * ((u ^ m).re * (v ^ m).re + (u ^ m).im * (v ^ m).im) -/ ring
lemma leg_one (l) : Leg l 1 = 1 := by
  induction l using Nat.twoStepInduction with
  | zero => exact leg0 _
  | one => simp [Leg, legendreFactor]
  | more n a b => unfold Leg at *; rw [legendreFactor, a, b]; field_simp; ring
lemma leg_mul (t : ℝ) (b a : ℕ) : ∀ n, a+b < n → ∑ c ∈ range n, CG a b c*Leg c t = Leg a t*Leg b t := by
  induction a using Nat.strong_induction_on with | _ a ih =>
  --> ih : ∀ m < a, ∀ (n : ℕ), m + b < n → ∑ c ∈ range n, CG m b c * Leg c t = Leg m t * Leg b t
  intro n h
  --> n : ℕ;  h : a + b < n
  rcases a with _ | a
  --> ih : ∀ m < 0, ∀ (n : ℕ), m + b < n → ∑ c ∈ range n, CG m b c * Leg c t = Leg m t * Leg b t
  --> h : 0 + b < n  ⊢ ∑ c ∈ range n, CG 0 b c * Leg c t = Leg 0 t * Leg b t
  · have e (c) : CG 0 b c = if c = b then 1 else 0 := by rw [CG]; /-> ⊢ (if 0 = 0 then if c = b then 1 else 0 else ((2 * ↑0 - 1) * ∑ d ∈ range (0 + b), CG (0 - 1) b d * XM d c - (↑0 - 1) * CG (0 - 2) b c) / ↑0) = if c = b then 1 else 0 -/ simp
    simp [e, leg0, show b < n by omega]
  --> ih : ∀ m < a + 1, ∀ (n : ℕ), m + b < n → ∑ c ∈ range n, CG m b c * Leg c t = Leg m t * Leg b t
  --> h : a + 1 + b < n  ⊢ ∑ c ∈ range n, CG (a + 1) b c * Leg c t = Leg (a + 1) t * Leg b t
  have x (d) (hd : d+1 < n) : ∑ c ∈ range n, XM d c*Leg c t = t*Leg d t := by
    simp [XM, add_mul _ _ (Leg _ _), sum_add_distrib, hd, show d-1 < n by omega]
    --> ⊢ (↑d + 1) / (2 * ↑d + 1) * Leg (d + 1) t + ↑d / (2 * ↑d + 1) * Leg (d - 1) t = t * Leg d t
    have := leg_rec d t
    --> this : (↑d + 1) * Leg (d + 1) t = (2 * ↑d + 1) * t * Leg d t - ↑d * Leg (d - 1) t
    field_simp; /-> ⊢ (↑d + 1) * Leg (d + 1) t + ↑d * Leg (d - 1) t = (↑d * 2 + 1) * t * Leg d t -/ linarith
  have e (c) : CG (a+1) b c*Leg c t = ((2*a+1)*(∑ d ∈ range (a+1+b), CG a b d*(XM d c*Leg c t))-a*(CG (a-1) b c*Leg c t))/(a+1) := by
    rw [CG]; simp [← mul_assoc, ← sum_mul]; /-> ⊢ ((2 * (↑a + 1) - 1) * ∑ x ∈ range (a + 1 + b), CG a b x * XM x c - ↑a * CG (a - 1) b c) / (↑a + 1) * Leg c t = (((2 * ↑a + 1) * ∑ i ∈ range (a + 1 + b), CG a b i * XM i c) * Leg c t - ↑a * CG (a - 1) b c * Leg c t) / (↑a + 1) -/ ring
  simp only [e, ← sum_div, sum_sub_distrib, ← mul_sum]
  --> ⊢ ((2 * ↑a + 1) * ∑ i ∈ range n, ∑ d ∈ range (a + 1 + b), CG a b d * (XM d i * Leg i t) - ↑a * ∑ i ∈ range n, CG (a - 1) b i * Leg i t) / (↑a + 1) = Leg (a + 1) t * Leg b t
  rw [sum_comm, sum_congr rfl (g := fun d => t*(CG a b d*Leg d t)) (fun d hd => by rw [← mul_sum, x d (by simp at hd; omega)]; ring), ← mul_sum, ih a (by omega) _ (by omega), ih (a-1) (by omega) _ (by omega), div_eq_iff (by positivity)]
  --> ⊢ (2 * ↑a + 1) * (t * (Leg a t * Leg b t)) - ↑a * (Leg (a - 1) t * Leg b t) = Leg (a + 1) t * Leg b t * (↑a + 1)
  linear_combination -Leg b t*leg_rec a t
open Classical in
noncomputable def dir (x : Space) : Space := if x = 0 then QM.unit 0 else ‖x‖⁻¹ • x
lemma dir_norm (x) : ‖dir x‖ = 1 := by unfold dir; split_ifs with h <;> simp [QM.unit, norm_smul, h]
lemma dir_smul (x) : ‖x‖ • dir x = x := by unfold dir; split_ifs with h <;> simp [h]
@[fun_prop] lemma dir_meas : Measurable dir := Measurable.ite (measurableSet_singleton 0) (by fun_prop) (by fun_prop)
@[fun_prop] lemma Ycont (l m) : Continuous (solidHarmonic l m) := (by fun_prop : ContDiff ℝ (⊤:ℕ∞) (solidHarmonic l m)).continuous
def Bd (f : Space → ℝ) := Measurable f ∧ ∃ C, ∀ x, |f x| ≤ C
lemma Bd.mul {f g} (h : Bd f) (k : Bd g) : Bd fun x => f x*g x := …  -- left out, as it's much like another proof
lemma Bd.const (c : ℝ) : Bd fun _ => c := ⟨measurable_const, _, fun _ => le_rfl⟩
lemma Bd.sum {ι} (s : Finset ι) {f : ι → Space → ℝ} (h : ∀ i, Bd (f i)) : Bd fun x => ∑ i ∈ s, f i x := by
  choose m C h using h
  --> m : ∀ (i : ι), Measurable (f i);  C : ι → ℝ;  h : ∀ (i : ι) (x : Space), |f i x| ≤ C i
  exact ⟨by fun_prop, ∑ i ∈ s, C i, fun x => (abs_sum_le_sum_abs _ _).trans (sum_le_sum fun i _ => h i x)⟩
lemma Bd.slow {f} (h : Bd f) : Slow f := h.2.elim (Slow.of_bounded h.1)
lemma Bd.slowi {f} (h : Bd f) (i) : Slow fun x : Config 21 => f (x i) := h.2.elim fun C k => .of_bounded (h.1.comp (measurable_pi_apply i)) C fun _ => k _
noncomputable def ctr (a : ℕ) : Space := !₂[XX a 0, XX a 1, XX a 2]
noncomputable def cl (a : ℕ) (x : Space) := cell a ‖x-ctr a‖
lemma bd_step (a) (f : ℕ → ℝ) : Bd fun x => f (cl a x) := ⟨by unfold cl; fun_prop, (step_bd a f).imp fun _ h _ => h _⟩
noncomputable def BB (a : ℕ) (f : ℕ → ℝ) (l : ℕ) (m : ℤ) (x : Space) := f (cl a x)*solidHarmonic l m (dir (x-ctr a))
lemma bd_BB (a f l m) : Bd (BB a f l m) := (bd_step a f).mul ⟨(Ycont l m).measurable.comp (by fun_prop), by
  --> ⊢ ∃ C, ∀ (x : Space), |(fun x => solidHarmonic l m (dir (x - ctr a))) x| ≤ C
  obtain ⟨C,h⟩ := (isCompact_sphere (0:Space) 1).exists_bound_of_continuousOn (Ycont l m).continuousOn
  --> C : ℝ;  h : ∀ x ∈ Metric.sphere 0 1, ‖solidHarmonic l m x‖ ≤ C
  exact ⟨C, fun x => h _ (by simp [dir_norm])⟩⟩
variable {a : ℕ}
lemma Grid.rapid (G : Grid a) {f : ℕ → ℝ} (hf : f (nM a) = 0) (l m) : Rapid (BB a f l m) := by
  obtain ⟨me,C,h⟩ := bd_BB a f l m
  --> me : Measurable (BB a f l m);  C : ℝ;  h : ∀ (x : Space), |BB a f l m x| ≤ C
  have C0 := (abs_nonneg _).trans (h 0)
  --> C0 : 0 ≤ C
  have := G.nn le_rfl
  --> this : 0 ≤ rr a (nM a)
  refine ⟨me, fun n => ⟨(1+(rr a (nM a)+‖ctr a‖))^n*C, fun x => ?_⟩⟩
  --> n : ℕ;  x : Space  ⊢ (1 + ‖x‖) ^ n * |BB a f l m x| ≤ (1 + (rr a (nM a) + ‖ctr a‖)) ^ n * C
  rcases Nat.lt_succ_iff_lt_or_eq.1 (cell_le a ‖x-ctr a‖) with k | k
  --> k : cell a ‖x - ctr a‖ < nM a
  · gcongr
    --> ⊢ ‖x‖ ≤ rr a (nM a) + ‖ctr a‖
    · linarith [cell_hi k, G.mono (Nat.succ_le_of_lt k) le_rfl, norm_sub_norm_le x (ctr a)]
    --> ⊢ |BB a f l m x| ≤ C
    · exact h x
  --> k : cell a ‖x - ctr a‖ = nM a
  · simp only [BB, cl, k, hf, zero_mul, abs_zero, mul_zero]; /-> ⊢ 0 ≤ (1 + (rr a (nM a) + ‖ctr a‖)) ^ n * C -/ positivity
lemma BB_eq (f l m) {x} (h : x ≠ ctr a) : BB a f l m x = timesHarmonic (fun r => f (cell a r)) l m (x-ctr a) := by
  simp only [BB, timesHarmonic, cl, dir, sub_eq_zero, h, if_false]
lemma Grid.ovl (G : Grid a) {f : ℕ → ℝ} (hf : f (nM a) = 0) (l m) {v} (hv : Test v) : ∫ x, BB a f l m x*v x = ∑ i ∈ range (nM a), cmean a (partialWave (ctr a) l m v) i*(vol a i*f i) := by
  have e : (fun x => BB a f l m x*v x) =ᵐ[volume] fun x => timesHarmonic (fun r => f (cell a r)) l m (x-ctr a)*v x := (volume.ae_ne (ctr a)).mono fun x h => by simp only [BB_eq _ _ _ h]
  have := G.rapid hf l m
  --> this : Rapid (BB a f l m)
  rw [integral_congr_ae e, integral_timesHarmonic_mul _ ((this.mul_slow hv.trial.rapid.slow).integrable.congr e), G.step hf (test_partialWave hv _ _ _).smooth.continuous]
  --> ⊢ ∑ i ∈ range (nM a), f i * ∫ (r : ℝ) in rr a i..rr a (i + 1), r ^ 2 * partialWave (ctr a) l m v r = …
  exact sum_congr rfl fun i h => by rw [G.cm _ (mem_range.1 h)]; /-> i : ℕ;  h : i ∈ range (nM a)  ⊢ f i * (vol a i * …) = cmean a (partialWave (ctr a) l m v) i * (vol a i * f i) -/ ring
lemma Grid.orth (G : Grid a) {f : ℕ → ℝ} (hf : f (nM a) = 0) (g) {l l' : ℕ} {m m'} (h : m ∈ Icc (-l:ℤ) l) (h' : m' ∈ Icc (-l':ℤ) l') : ∫ x, BB a f l m x*BB a g l' m' x = if l = l' ∧ m = m' then ∑ i ∈ range (nM a), vol a i*(f i*g i) else 0 := by
  have e : (fun x => BB a f l m (x+ctr a)*BB a g l' m' (x+ctr a)) =ᵐ[volume] fun x => timesHarmonic (fun r => f (cell a r)) l m x*timesHarmonic (fun r => g (cell a r)) l' m' x := (volume.ae_ne 0).mono fun x h => by
    --> x : Space;  h : x ≠ 0
    --> ⊢ (fun x => BB a f l m (x + ctr a) * BB a g l' m' (x + ctr a)) x = (fun x => timesHarmonic (fun r => f (cell a r)) l m x * timesHarmonic (fun r => g (cell a r)) l' m' x) x
    have k : x+ctr a ≠ ctr a := by simpa
    simp only [BB_eq _ _ _ k, add_sub_cancel_right]
  rw [← integral_add_right_eq_self _ (ctr a), integral_congr_ae e, integral_timesHarmonic_mul_timesHarmonic h h' ((((G.rapid hf l m).mul_slow (bd_BB a g l' m').slow).integrable.comp_add_right _).congr e)]
  --> ⊢ (if l = l' ∧ m = m' then ∫ (r : ℝ) in Set.Ioi 0, r ^ 2 * (f (cell a r) * g (cell a r)) else 0) = …
  have := G.step (f := fun i => f i*g i) (by simp [hf]) (R := fun _ => 1) continuous_const
  --> this : ∫ (r : ℝ) in Set.Ioi 0, r ^ 2 * (f (cell a r) * g (cell a r) * 1) = ∑ i ∈ range (nM a), f i * g i * ∫ (r : ℝ) in rr a i..rr a (i + 1), r ^ 2 * 1
  simp only [mul_one] at this
  --> this : ∫ (r : ℝ) in Set.Ioi 0, r ^ 2 * (f (cell a r) * g (cell a r)) = ∑ x ∈ range (nM a), f x * g x * ∫ (r : ℝ) in rr a x..rr a (x + 1), r ^ 2
  rw [this]; congr 1; refine sum_congr rfl fun i _ => ?_
  --> i : ℕ;  x✝ : i ∈ range (nM a)
  --> ⊢ f i * g i * ∫ (r : ℝ) in rr a i..rr a (i + 1), r ^ 2 = vol a i * (f i * g i)
  simp [vol]; /-> ⊢ f i * g i * ((rr a (i + 1) ^ 3 - rr a i ^ 3) / (2 + 1)) = (rr a (i + 1) ^ 3 - rr a i ^ 3) / 3 * (f i * g i) -/ ring
noncomputable def LM (L : ℕ) : Finset ((_ : ℕ) × ℤ) := (range L).sigma fun l => Icc (-l:ℤ) l
noncomputable def Zon (a L : ℕ) (f : ℕ → ℕ → ℝ) (n x : Space) := ∑ p ∈ LM L, solidHarmonic p.1 p.2 n*BB a (f p.1) p.1 p.2 x
lemma bd_Zon (a L f n) : Bd (Zon a L f n) := .sum _ fun _ => (Bd.const _).mul (bd_BB ..)
lemma Grid.rapidZ (G : Grid a) {f : ℕ → ℕ → ℝ} (hf : ∀ l, f l (nM a) = 0) (L n) : Rapid (Zon a L f n) := .sum _ fun _ _ => (G.rapid (hf _) _ _).const_mul _
lemma addLM {L} (hL : L ≤ 21) (f : ℕ → ℝ) {x y : Space} (hx : ‖x‖ = 1) (hy : ‖y‖ = 1) : ∑ p ∈ LM L, solidHarmonic p.1 p.2 x*(f p.1*solidHarmonic p.1 p.2 y) = ∑ l ∈ range L, kap l*f l*Leg l (inner ℝ x y) := by
  rw [LM, sum_sigma]; refine sum_congr rfl fun l h => ?_
  --> l : ℕ;  h : l ∈ range L
  --> ⊢ ∑ s ∈ Icc (-↑l) ↑l, solidHarmonic ⟨l, s⟩.fst ⟨l, s⟩.snd x * (f ⟨l, s⟩.fst * solidHarmonic ⟨l, s⟩.fst ⟨l, s⟩.snd y) = kap l * f l * Leg l (inner ℝ x y)
  simp only [mul_left_comm _ (f l), ← mul_sum]; rw [addition (by simp at h; omega) hx hy]; /-> ⊢ f l * (kap l * Leg l (inner ℝ x y)) = kap l * f l * Leg l (inner ℝ x y) -/ ring
lemma Zon_mul {L K} (hL : L ≤ 11) (hK : K ≤ 11) (f g) {n : Space} (hn : ‖n‖ = 1) : (fun x => Zon a L f n x*Zon a K g n x) = Zon a 21 (fun l i => ∑ b ∈ range L, ∑ c ∈ range K, f b i*g c i*TG b c l) n := by
  ext x
  --> x : Space  ⊢ Zon a L f n x * Zon a K g n x = Zon a 21 … n x
  have e (L f) (h : L ≤ 21) : Zon a L f n x = _ := addLM h (fun l => f l (cl a x)) hn (dir_norm (x-ctr a))
  --> e : ∀ (L : ℕ) (f : ℕ → ℕ → ℝ), L ≤ 21 → Zon a L f n x = ∑ l ∈ range L, kap l * f l (cl a x) * Leg l (inner ℝ n (dir (x - ctr a)))
  rw [e _ _ (by omega), e _ _ (by omega), e _ _ le_rfl, sum_mul_sum]
  --> ⊢ ∑ i ∈ range L, ∑ j ∈ range K, kap i * f i (cl a x) * Leg i (inner ℝ n (dir (x - ctr a))) * (kap j * g j (cl a x) * Leg j (inner ℝ n (dir (x - ctr a)))) = ∑ l ∈ range 21, (kap l * ∑ b ∈ range L, ∑ c ∈ range K, f b (cl a x) * g c (cl a x) * TG b c l) * Leg l (inner ℝ n (dir (x - ctr a)))
  simp only [mul_sum, sum_mul]
  --> ⊢ … = ∑ x_1 ∈ range 21, ∑ x_2 ∈ range L, ∑ i ∈ range K, kap x_1 * (f x_2 (cl a x) * g i (cl a x) * TG x_2 i x_1) * Leg x_1 (inner ℝ n (dir (x - ctr a)))
  rw [sum_comm (s := range 21)]; refine sum_congr rfl fun b hb => ?_
  --> b : ℕ;  hb : b ∈ range L
  --> ⊢ ∑ j ∈ range K, kap b * f b (cl a x) * Leg b (inner ℝ n (dir (x - ctr a))) * … = ∑ x_1 ∈ range 21, ∑ i ∈ range K, kap x_1 * (f b (cl a x) * g i (cl a x) * TG b i x_1) * …
  rw [sum_comm (s := range 21)]; refine sum_congr rfl fun c hc => ?_
  --> c : ℕ;  hc : c ∈ range K
  --> ⊢ … * (kap c * g c (cl a x) * Leg c (inner ℝ n (dir (x - ctr a)))) = ∑ x_1 ∈ range 21, kap x_1 * (f b (cl a x) * g c (cl a x) * TG b c x_1) * …
  rw [mul_mul_mul_comm, ← leg_mul _ c b 21 (by simp at hb hc; omega), mul_sum]
  --> ⊢ ∑ i ∈ range 21, kap b * f b (cl a x) * (kap c * g c (cl a x)) * (CG b c i * Leg i (inner ℝ n (dir (x - ctr a)))) = …
  refine sum_congr rfl fun l _ => ?_
  --> l : ℕ;  x✝ : l ∈ range 21
  --> ⊢ … * (CG b c l * Leg l (inner ℝ n (dir (x - ctr a)))) = kap l * (f b (cl a x) * g c (cl a x) * TG b c l) * Leg l (inner ℝ n (dir (x - ctr a)))
  have : 0 < kap l := by unfold kap; /-> ⊢ 0 < (2 * ↑l + 1) / (4 * Real.pi) -/ positivity
  unfold TG; /-> ⊢ … = kap l * (f b (cl a x) * g c (cl a x) * (kap b * kap c * CG b c l / kap l)) * Leg l (inner ℝ n (dir (x - ctr a))) -/ field_simp
lemma sumLM {L K} (h : L ≤ K) (F : _ → _ → ℝ) (f : _ → ℝ) (H : ∀ p q : (_ : ℕ) × ℤ, p.2 ∈ Icc (-p.1:ℤ) p.1 → q.2 ∈ Icc (-q.1:ℤ) q.1 → F p q = if p.1 = q.1 ∧ p.2 = q.2 then f p else 0) : ∑ p ∈ LM L, ∑ q ∈ LM K, F p q = ∑ p ∈ LM L, f p := by
  refine sum_congr rfl fun p hp => ?_
  --> p : (_ : ℕ) × ℤ;  hp : p ∈ LM L  ⊢ ∑ q ∈ LM K, F p q = f p
  have hp := mem_sigma.1 hp
  --> hp : p.fst ∈ range L ∧ p.snd ∈ Icc (-↑p.fst) ↑p.fst
  rw [sum_eq_single_of_mem p (show p ∈ LM K from mem_sigma.2 ⟨range_mono h hp.1, hp.2⟩), H p p hp.2 hp.2]
  --> ⊢ (if p.fst = p.fst ∧ p.snd = p.snd then f p else 0) = f p
  · simp
  --> ⊢ ∀ b ∈ LM K, b ≠ p → F p b = 0
  intro q hq n
  --> q : (_ : ℕ) × ℤ;  hq : q ∈ LM K;  n : q ≠ p  ⊢ F p q = 0
  rw [H p q hp.2 (mem_sigma.1 hq).2, if_neg]
  --> ⊢ ¬(p.fst = q.fst ∧ p.snd = q.snd)
  exact fun e => n (Sigma.ext e.1.symm (heq_of_eq e.2.symm))
lemma Grid.ipZ (G : Grid a) {L K} (h : L ≤ K) (hL : L ≤ 21) {f : ℕ → ℕ → ℝ} (hf : ∀ l, f l (nM a) = 0) (g) {n : Space} (hn : ‖n‖ = 1) : ∫ x, Zon a L f n x*Zon a K g n x = ∑ l ∈ range L, kap l*∑ i ∈ range (nM a), vol a i*(f l i*g l i) := by
  have := addLM hL (fun l => ∑ i ∈ range (nM a), vol a i*(f l i*g l i)) hn hn
  --> this : ∑ p ∈ LM L, solidHarmonic p.fst p.snd n * ((∑ i ∈ range (nM a), vol a i * (f p.fst i * g p.fst i)) * solidHarmonic p.fst p.snd n) = ∑ l ∈ range L, (kap l * ∑ i ∈ range (nM a), vol a i * (f l i * g l i)) * Leg l (inner ℝ n n)
  simp only [real_inner_self_eq_norm_sq, hn, one_pow, leg_one, mul_one] at this
  --> this : … = ∑ x ∈ range L, kap x * ∑ i ∈ range (nM a), vol a i * (f x i * g x i)
  unfold Zon
  --> ⊢ ∫ (x : Space), (∑ p ∈ LM L, solidHarmonic p.fst p.snd n * BB a (f p.fst) p.fst p.snd x) * ∑ p ∈ LM K, solidHarmonic p.fst p.snd n * BB a (g p.fst) p.fst p.snd x = …
  rw [← this, integral_sum_mul_sum _ _ _ _ fun p _ q _ => ((G.rapid (hf _) _ _).mul_slow (bd_BB ..).slow).integrable]
  --> ⊢ ∑ i ∈ LM L, ∑ j ∈ LM K, (solidHarmonic i.fst i.snd n * ∫ (x : Space), BB a (f i.fst) i.fst i.snd x * BB a (g j.fst) j.fst j.snd x) * solidHarmonic j.fst j.snd n = ∑ p ∈ LM L, solidHarmonic p.fst p.snd n * ((∑ i ∈ range (nM a), vol a i * (f p.fst i * g p.fst i)) * solidHarmonic p.fst p.snd n)
  refine sumLM h _ _ fun p q hp hq => ?_
  --> p q : (_ : ℕ) × ℤ;  hp : p.snd ∈ Icc (-↑p.fst) ↑p.fst;  hq : q.snd ∈ Icc (-↑q.fst) ↑q.fst
  --> ⊢ (solidHarmonic p.fst p.snd n * ∫ (x : Space), BB a (f p.fst) p.fst p.snd x * BB a (g q.fst) q.fst q.snd x) * solidHarmonic q.fst q.snd n = if p.fst = q.fst ∧ p.snd = q.snd then … else 0
  rw [G.orth (hf _) _ hp hq]; split_ifs with e
  --> e : p.fst = q.fst ∧ p.snd = q.snd
  --> ⊢ (solidHarmonic p.fst p.snd n * ∑ i ∈ range (nM a), vol a i * (f p.fst i * g q.fst i)) * solidHarmonic q.fst q.snd n = …
  · rw [e.1, e.2]; /-> ⊢ (solidHarmonic q.fst q.snd n * ∑ i ∈ range (nM a), vol a i * (f q.fst i * g q.fst i)) * solidHarmonic q.fst q.snd n = solidHarmonic q.fst q.snd n * ((∑ i ∈ range (nM a), vol a i * (f q.fst i * g q.fst i)) * solidHarmonic q.fst q.snd n) -/ ring
  --> e : ¬(p.fst = q.fst ∧ p.snd = q.snd)
  --> ⊢ solidHarmonic p.fst p.snd n * 0 * solidHarmonic q.fst q.snd n = 0
  · ring
def Avg (f : Space → ℝ) (c : ℝ) := Continuous f ∧ ∫ n, f n ∂solidAngle = c
lemma Avg.add {f g c d} (h : Avg f c) (k : Avg g d) : Avg (fun n => f n+g n) (c+d) := ⟨h.1.add k.1, by rw [integral_add (integrable_solidAngle h.1) (integrable_solidAngle k.1), h.2, k.2]⟩
lemma Avg.sub {f g c d} (h : Avg f c) (k : Avg g d) : Avg (fun n => f n-g n) (c-d) := ⟨h.1.sub k.1, by rw [integral_sub (integrable_solidAngle h.1) (integrable_solidAngle k.1), h.2, k.2]⟩
lemma Avg.mul {f c} (h : Avg f c) {d} : Avg (fun n => d*f n) (d*c) := ⟨continuous_const.mul h.1, by rw [integral_const_mul, h.2]⟩
lemma Avg.const {d} : Avg (fun _ => d) (4*Real.pi*d) := ⟨continuous_const, by
  --> ⊢ ∫ (n : Space), (fun x => d) n ∂solidAngle = 4 * Real.pi * d
  rw [integral_solidAngle continuous_const]; simp only [intervalIntegral.integral_const, smul_eq_mul, intervalIntegral.integral_const_mul, intervalIntegral.integral_mul_const, integral_sin, Real.cos_pi, Real.cos_zero]; /-> ⊢ (1 - -1) * ((Real.pi - -Real.pi) * d) = 4 * Real.pi * d -/ ring⟩
lemma Avg.le {f g : Space → ℝ} {c d} (H : ∀ n, ‖n‖ = 1 → f n ≤ g n) (h : Avg f c) (k : Avg g d) : c ≤ d := h.2 ▸ k.2 ▸ integral_mono_ae (integrable_solidAngle h.1) (integrable_solidAngle k.1) (QM.Sphere.ae_norm.mono H)
lemma avg_bil {L K} (h : L ≤ K) (B : _ → _ → ℝ) {f : Space → ℝ} (e : ∀ n, f n = ∑ p ∈ LM L, ∑ q ∈ LM K, B p q*(solidHarmonic p.1 p.2 n*solidHarmonic q.1 q.2 n)) : Avg f (∑ p ∈ LM L, B p p) := by
  rw [funext e]; refine ⟨by fun_prop, ?_⟩
  --> ⊢ ∫ (n : Space), (fun x => ∑ p ∈ LM L, ∑ q ∈ LM K, B p q * (solidHarmonic p.fst p.snd x * solidHarmonic q.fst q.snd x)) n ∂solidAngle = ∑ p ∈ LM L, B p p
  simp (disch := intros; apply integrable_solidAngle; fun_prop) only [integral_finsetSum]
  --> ⊢ ∑ x ∈ LM L, ∑ i ∈ LM K, ∫ (a : Space), B x i * (solidHarmonic x.fst x.snd a * solidHarmonic i.fst i.snd a) ∂solidAngle = ∑ p ∈ LM L, B p p
  exact sumLM h _ _ fun p q hp hq => by
    --> p q : (_ : ℕ) × ℤ;  hp : p.snd ∈ Icc (-↑p.fst) ↑p.fst;  hq : q.snd ∈ Icc (-↑q.fst) ↑q.fst
    --> ⊢ ∫ (a : Space), B p q * (solidHarmonic p.fst p.snd a * solidHarmonic q.fst q.snd a) ∂solidAngle = if p.fst = q.fst ∧ p.snd = q.snd then B p p else 0
    rw [integral_const_mul, solidHarmonic_orthonormal hp hq]; split_ifs with e
    --> e : p.fst = q.fst ∧ p.snd = q.snd  ⊢ B p q * 1 = B p p
    · obtain rfl : p = q := Sigma.ext e.1 (heq_of_eq e.2)
      --> ⊢ B p p * 1 = B p p
      simp
    --> e : ¬(p.fst = q.fst ∧ p.snd = q.snd)  ⊢ B p q * 0 = 0
    · simp
noncomputable def RL (ψ : Config 21 → ℝ) (a L : ℕ) (f g : ℕ → ℕ → ℝ) := ∑ p ∈ LM L, RD ψ (BB a (f p.1) p.1 p.2) (BB a (g p.1) p.1 p.2)
variable {ψ : Config 21 → ℝ}
lemma Grid.avgR (G : Grid a) (hP : Pauli 11 ψ) (hψ : Rapid ψ) {L K} (h : L ≤ K) {f g : ℕ → ℕ → ℝ} (hf : ∀ l, f l (nM a) = 0) (hg : ∀ l, g l (nM a) = 0) : Avg (fun n => RD ψ (Zon a L f n) (Zon a K g n)) (RL ψ a L f g) := by
  refine avg_bil h (fun p q => RD ψ (BB a (f p.1) p.1 p.2) (BB a (g q.1) q.1 q.2)) fun n => ?_
  --> n : Space
  --> ⊢ RD ψ (Zon a L f n) (Zon a K g n) = ∑ p ∈ LM L, ∑ q ∈ LM K, RD ψ (BB a (f p.fst) p.fst p.snd) (BB a (g q.fst) q.fst q.snd) * (solidHarmonic p.fst p.snd n * solidHarmonic q.fst q.snd n)
  rw [RD_eq hP hψ (G.rapidZ hf _ _) (G.rapidZ hg _ _)]
  --> ⊢ inner ℝ ((Fock.destroy 0 (Zon a L f n)) (Fock.embed 11 ψ)) ((Fock.destroy 0 (Zon a K g n)) (Fock.embed 11 ψ)) + inner ℝ ((Fock.destroy 1 (Zon a L f n)) (Fock.embed 11 ψ)) ((Fock.destroy 1 (Zon a K g n)) (Fock.embed 11 ψ)) = …
  unfold Zon
  repeat rw [QM.Fock.destroy_sum _ _ fun _ _ => G.rapid (hf _) _ _]
  repeat rw [QM.Fock.destroy_sum _ _ fun _ _ => G.rapid (hg _) _ _]
  simp only [sum_inner]
  simp only [inner_sum, ← sum_add_distrib, real_inner_smul_left, real_inner_smul_right]
  refine sum_congr rfl fun p _ => sum_congr rfl fun q _ => ?_
  --> p : (_ : ℕ) × ℤ;  x✝¹ : p ∈ LM L;  q : (_ : ℕ) × ℤ;  x✝ : q ∈ LM K
  --> ⊢ solidHarmonic q.fst q.snd n * (solidHarmonic p.fst p.snd n * inner ℝ ((Fock.destroy 0 (BB a (f p.fst) p.fst p.snd)) (Fock.embed 11 ψ)) ((Fock.destroy 0 (BB a (g q.fst) q.fst q.snd)) (Fock.embed 11 ψ))) + solidHarmonic q.fst q.snd n * (solidHarmonic p.fst p.snd n * inner ℝ ((Fock.destroy 1 (BB a (f p.fst) p.fst p.snd)) (Fock.embed 11 ψ)) ((Fock.destroy 1 (BB a (g q.fst) q.fst q.snd)) (Fock.embed 11 ψ))) = …
  rw [RD_eq hP hψ (G.rapid (hf _) _ _) (G.rapid (hg _) _ _)]; /-> ⊢ … = (inner ℝ ((Fock.destroy 0 (BB a (f p.fst) p.fst p.snd)) (Fock.embed 11 ψ)) ((Fock.destroy 0 (BB a (g q.fst) q.fst q.snd)) (Fock.embed 11 ψ)) + inner ℝ ((Fock.destroy 1 (BB a (f p.fst) p.fst p.snd)) (Fock.embed 11 ψ)) ((Fock.destroy 1 (BB a (g q.fst) q.fst q.snd)) (Fock.embed 11 ψ))) * … -/ ring
noncomputable def SQ (a k : ℕ) (x : Config 21) := ∑ p ∈ LM (nL a), (∑ i, BB a (gg a k p.1) p.1 p.2 (x i))*(∑ i, BB a (gg a k p.1) p.1 p.2 (x i))
lemma slowS (a f l m) : Slow fun x : Config 21 => ∑ i, BB a f l m (x i) := .sum _ fun i _ => (bd_BB ..).slowi i
@[fun_prop] lemma slowSQ (a k) : Slow (SQ a k) := .sum _ fun _ _ => (slowS ..).mul (slowS ..)
lemma avgS (hψ : Rapid ψ) (k) : Avg (fun n => ∫ x, (∑ i, Zon a (nL a) (gg a k) n (x i))*(∑ i, Zon a (nL a) (gg a k) n (x i))*ψ x^2) (∫ x, SQ a k x*ψ x^2) := by
  let S (p : (_ : ℕ) × ℤ) (x : Config 21) := (∑ i, BB a (gg a k p.1) p.1 p.2 (x i))*ψ x
  have r (p) : Rapid (S p) := hψ.slow_mul (slowS ..)
  have I (p q) := ((r p).mul_slow (r q).slow).integrable
  --> I : ∀ (p q : (_ : ℕ) × ℤ), Integrable (fun x => S p x * S q x) volume
  have e : ∫ x, SQ a k x*ψ x^2 = ∑ p ∈ LM (nL a), ∫ x, S p x*S p x := by
    rw [← integral_finsetSum _ fun _ _ => I _ _]; congr 1; ext x; rw [SQ, sum_mul]; /-> x : Config 21  ⊢ ∑ i ∈ LM (nL a), ((∑ i_1, BB a (gg a k i.fst) i.fst i.snd (x i_1)) * ∑ i_1, BB a (gg a k i.fst) i.fst i.snd (x i_1)) * ψ x ^ 2 = ∑ i ∈ LM (nL a), S i x * S i x -/ exact sum_congr rfl fun _ _ => by simp only [S]; /-> x✝¹ : (_ : ℕ) × ℤ;  x✝ : x✝¹ ∈ LM (nL a)  ⊢ ((∑ i, BB a (gg a k x✝¹.fst) x✝¹.fst x✝¹.snd (x i)) * ∑ i, BB a (gg a k x✝¹.fst) x✝¹.fst x✝¹.snd (x i)) * ψ x ^ 2 = (∑ i, BB a (gg a k x✝¹.fst) x✝¹.fst x✝¹.snd (x i)) * ψ x * ((∑ i, BB a (gg a k x✝¹.fst) x✝¹.fst x✝¹.snd (x i)) * ψ x) -/ ring
  rw [e]
  --> ⊢ Avg … (∑ p ∈ LM (nL a), ∫ (x : Config 21), S p x * S p x)
  refine avg_bil le_rfl (fun p q => ∫ x, S p x*S q x) fun n => ?_
  --> n : Space
  --> ⊢ … = ∑ p ∈ LM (nL a), ∑ q ∈ LM (nL a), (∫ (x : Config 21), S p x * S q x) * (solidHarmonic p.fst p.snd n * solidHarmonic q.fst q.snd n)
  have e (x : Config 21) : (∑ i, Zon a (nL a) (gg a k) n (x i))*ψ x = ∑ p ∈ LM (nL a), solidHarmonic p.1 p.2 n*S p x := by
    simp only [Zon, S, sum_mul, mul_sum, mul_assoc]; /-> ⊢ ∑ x_1, ∑ x_2 ∈ LM (nL a), solidHarmonic x_2.fst x_2.snd n * (BB a (gg a k x_2.fst) x_2.fst x_2.snd (x x_1) * ψ x) = ∑ x_1 ∈ LM (nL a), ∑ i, solidHarmonic x_1.fst x_1.snd n * (BB a (gg a k x_1.fst) x_1.fst x_1.snd (x i) * ψ x) -/ exact sum_comm
  simp only [show ∀ u v : ℝ, u*u*v^2 = (u*v)*(u*v) by intros; ring, e]
  --> ⊢ ∫ (x : Config 21), (∑ p ∈ LM (nL a), solidHarmonic p.fst p.snd n * S p x) * ∑ p ∈ LM (nL a), solidHarmonic p.fst p.snd n * S p x = …
  rw [integral_sum_mul_sum _ _ _ _ fun _ _ _ _ => I _ _]
  --> ⊢ ∑ i ∈ LM (nL a), ∑ j ∈ LM (nL a), (solidHarmonic i.fst i.snd n * ∫ (x : Config 21), S i x * S j x) * solidHarmonic j.fst j.snd n = …
  exact sum_congr rfl fun p _ => sum_congr rfl fun q _ => by ring
lemma ff0 (a k l) : ff a k l (nM a) = 0 := by simp [ff, spl]
lemma uu0 (a k l) : uu a k l (nM a) = 0 := by simp [uu, u1, ff0, spl]
lemma gu0 (a k l) : gu a k l (nM a) = 0 := by simp [gu, uu0]
lemma gf0 (a k l) : gf a k l (nM a) = 0 := by simp [gf, ff0]
def ModeOK (a k : ℕ) := 0 < nf a k ∧ 0 < nu a k ∧ 0 < tau a k ∧ tau a k ≤ 2 ∧ 0 ≤ lam a k ∧ lam a k ≤ 1
lemma Grid.mode (G : Grid a) (hP : Pauli 11 ψ) (hψ : Rapid ψ) (h1 : ∫ x, ψ x^2 = 1) (l2 : 2 ≤ nL a) (l11 : nL a ≤ 11) {k} (h : ModeOK a k) :
   (alp a k*RL ψ a 2 (ff a k) (gu a k)+alp a k^2/2*m1 a k*RL ψ a 2 (ff a k) (ff a k))-(alp a k*RL ψ a (nL a) (uu a k) (gf a k)+alp a k^2/2*m2 a k*RL ψ a (nL a) (uu a k) (uu a k))-4*Real.pi*(alp a k^2*(1+tau a k+m1 a k)) ≤ 1/2*∫ x, SQ a k x*ψ x^2 := by
  obtain ⟨pf,pu,t0,t2,l0,l1⟩ := h
  --> pf : 0 < nf a k;  pu : 0 < nu a k;  t0 : 0 < tau a k;  t2 : tau a k ≤ 2;  l0 : 0 ≤ lam a k
  --> l1 : lam a k ≤ 1
  let ip (L) (f g : ℕ → ℕ → ℝ) := ∑ l ∈ range L, kap l*∑ i ∈ range (nM a), vol a i*(f l i*g l i)
  have nm (L f) (h : 0 < ip L f f) : ip L (fun l i => f l i/√(ip L f f)) (fun l i => f l i/√(ip L f f)) = 1 := by
    refine Eq.trans ?_ (div_self h.ne')
    --> ⊢ (ip L (fun l i => f l i / √(ip L f f)) fun l i => f l i / √(ip L f f)) = ip L f f / ip L f f
    have := Real.mul_self_sqrt h.le
    --> this : √(ip L f f) * √(ip L f f) = ip L f f
    generalize √(ip L f f) = s at this
    --> s : ℝ;  this : s * s = ip L f f
    --> ⊢ (ip L (fun l i => f l i / s) fun l i => f l i / s) = ip L f f / ip L f f
    simp only [ip, div_mul_div_comm, this]; /-> ⊢ ∑ x ∈ range L, kap x * ∑ x_1 ∈ range (nM a), vol a x_1 * (f x x_1 * f x x_1 / ∑ l ∈ range L, kap l * ∑ i ∈ range (nM a), vol a i * (f l i * f l i)) = (∑ l ∈ range L, kap l * ∑ i ∈ range (nM a), vol a i * (f l i * f l i)) / ∑ l ∈ range L, kap l * ∑ i ∈ range (nM a), vol a i * (f l i * f l i) -/ simp only [← mul_div_assoc, ← sum_div]
  have n1 : ip 2 (ff a k) (ff a k) = 1 := nm 2 (spl 1 a k) pf
  have n2 : ip (nL a) (uu a k) (uu a k) = 1 := nm _ (u1 a k) pu
  have n3 : ip 2 (ff a k) (uu a k) = (ip 2 (ff a k) (spl 2 a k)-ov a k*ip 2 (ff a k) (ff a k))/√(nu a k) := by
    simp only [ip, mul_sum, ← sum_sub_distrib, sum_div]
    --> ⊢ ∑ x ∈ range 2, ∑ i ∈ range (nM a), kap x * (vol a i * (ff a k x i * uu a k x i)) = ∑ x ∈ range 2, ∑ i ∈ range (nM a), (kap x * (vol a i * (ff a k x i * spl 2 a k x i)) - ov a k * (kap x * (vol a i * (ff a k x i * ff a k x i)))) / √(nu a k)
    refine sum_congr rfl fun l h => sum_congr rfl fun i _ => ?_
    --> l : ℕ;  h : l ∈ range 2;  i : ℕ;  x✝ : i ∈ range (nM a)
    --> ⊢ kap l * (vol a i * (ff a k l i * uu a k l i)) = (kap l * (vol a i * (ff a k l i * spl 2 a k l i)) - ov a k * (kap l * (vol a i * (ff a k l i * ff a k l i)))) / √(nu a k)
    rw [uu, u1, if_pos (mem_range.1 h)]; /-> ⊢ kap l * (vol a i * (ff a k l i * ((spl 2 a k l i - ov a k * ff a k l i) / √(nu a k)))) = … -/ ring
  rw [n1, mul_one, show ip 2 (ff a k) (spl 2 a k) = ov a k from rfl, sub_self, zero_div] at n3
  --> n3 : ip 2 (ff a k) (uu a k) = 0
  refine Avg.le (fun n hn => ?_) ((((G.avgR hP hψ (K := 21) (by omega) (ff0 a k) (gu0 a k)).mul.add (G.avgR hP hψ le_rfl (ff0 a k) (ff0 a k)).mul).sub ((G.avgR hP hψ (K := 21) (by omega) (uu0 a k) (gf0 a k)).mul.add (G.avgR hP hψ le_rfl (uu0 a k) (uu0 a k)).mul)).sub Avg.const) (avgS hψ k).mul
  --> n : Space;  hn : ‖n‖ = 1  ⊢ (long)
  obtain ⟨me,C,hC⟩ := bd_Zon a (nL a) (gg a k) n
  --> me : Measurable (Zon a (nL a) (gg a k) n);  C : ℝ
  --> hC : ∀ (x : Space), |Zon a (nL a) (gg a k) n x| ≤ C  ⊢ (long)
  have := mode_bound hP hψ h1 (G.rapidZ (ff0 a k) 2 n) (G.rapidZ (uu0 a k) (nL a) n) me hC
    ((G.ipZ le_rfl (by omega) (ff0 a k) _ hn).trans n1) ((G.ipZ le_rfl (by omega) (uu0 a k) _ hn).trans n2) ((G.ipZ l2 (by omega) (ff0 a k) _ hn).trans n3) (alp a k) _ _ t0 t2 l0 l1
  rw [Zon_mul l11 l11 _ _ hn, Zon_mul l11 (by omega) _ _ hn] at this
  exact this
end
end

-- Module Atom
section
section
open QM Finset Numerics
variable {ψ : Config 21 → ℝ} {a : ℕ}
structure AtomOK (a : ℕ) : Prop extends RadOK a where
  l2 : 2 ≤ nL a
  l11 : nL a ≤ 11
  md : ∀ k < nK a, ModeOK a k
  f0 : ∀ l < nL a, ∀ k < nF a l, fil a k l (nM a) = 0
  tail : psd (nM a) (tri a (nL a))
  pd : ∀ l < nL a, psd (nM a) fun i j => tri a l i j+(∑ k ∈ range (if l < 2 then nK a else 0), tF a l i k*tG a l j k)-(∑ k ∈ range (nK a), tU a l i k*tV a l j k)+∑ k ∈ range (nF a l), tH a l i k*tH a l j k
noncomputable def NLoc (a l : ℕ) (R : (ℕ → ℝ) → (ℕ → ℝ) → ℝ) :=
  (∑ k ∈ range (if l < 2 then nK a else 0), (alp a k*R (ff a k l) (gu a k l)+alp a k^2/2*m1 a k*R (ff a k l) (ff a k l)))
  -(∑ k ∈ range (nK a), (alp a k*R (uu a k l) (gf a k l)+alp a k^2/2*m2 a k*R (uu a k l) (uu a k l)))
  +∑ k ∈ range (nF a l), R (fil a k l) (fil a k l)
noncomputable def VV (a : ℕ) (x : Space) := A1 a (cl a x)-Z0 a (cl a x)/‖x-ctr a‖
noncomputable def PP (t a : ℕ) (x : Space) := prof t a (cl a x)
lemma wVV (a) : Weight (VV a) := (bd_step a (A1 a)).slow.weight.sub ((bd_step a (Z0 a)).slow.div_weight (by fun_prop))
lemma wVVi (a i) : Weight fun x : Config 21 => VV a (x i) := ((bd_step a (A1 a)).slowi i).weight.sub (((bd_step a (Z0 a)).slowi i).div_weight (by fun_prop))
lemma bdP (t a) : Bd (PP t a) := bd_step a (prof t a)
lemma AtomOK.one (G : AtomOK a) {v} (hv : Test v) : 0 ≤ (∫ x, PP 0 a x*gradSq v x)/2+(∫ x, VV a x*v x^2)+∑ p ∈ LM (nL a), NLoc a p.1 fun f g => (∫ x, BB a f p.1 p.2 x*v x)*∫ x, BB a g p.1 p.2 x*v x := by
  have S := sum_radialEnergy_le (w := fun r => prof 0 a (cell a r)) (v := fun r => A1 a (cell a r)-Z0 a (cell a r)/r) (ctr a) (nL a) hv (fun r _ => G.p _ (cell_le a r))
    (by simpa using step_loc a (prof 0 a) (g := fun _ => 1) continuous_const)
    (by
      --> ⊢ LocallyIntegrable (fun r => r ^ 2 * (A1 a (cell a r) - Z0 a (cell a r) / r)) volume
      have e (r) : r^2*(A1 a (cell a r)-Z0 a (cell a r)/r) = A1 a (cell a r)*r^2-Z0 a (cell a r)*r := by
        by_cases h : r = 0
        --> h : r = 0
        · simp [h]
        --> h : ¬r = 0
        · field_simp
      simp only [e]
      --> ⊢ LocallyIntegrable (fun r => A1 a (cell a r) * r ^ 2 - Z0 a (cell a r) * r) volume
      exact (step_loc a (A1 a) (continuous_pow 2)).sub (step_loc a (Z0 a) continuous_id))
    (by fun_prop) (by fun_prop) (fun R hR => (G.tail _).trans (G.bound (by omega) hR))
  --> S : ∑ l ∈ range (nL a), ∑ m ∈ Icc (-↑l) ↑l, radialEnergy (fun r => prof 0 a (cell a r)) (fun r => A1 a (cell a r) - Z0 a (cell a r) / r) l (partialWave (ctr a) l m v) ≤ ∫ (x : Space), prof 0 a (cell a ‖x - ctr a‖) * (gradSq v x / 2) + (A1 a (cell a ‖x - ctr a‖) - Z0 a (cell a ‖x - ctr a‖) / ‖x - ctr a‖) * v x ^ 2
  have w := wVV a
  --> w : Weight (VV a)
  have w2 := (bdP 0 a).slow
  --> w2 : Slow (PP 0 a)
  have e : (∫ x, PP 0 a x*gradSq v x)/2+(∫ x, VV a x*v x^2) = ∫ x, PP 0 a x*(gradSq v x/2)+VV a x*v x^2 := by
    rw [integral_add (by fun_prop) (by fun_prop), ← integral_div]; /-> ⊢ (∫ (a_1 : Space), PP 0 a a_1 * gradSq v a_1 / 2) + ∫ (x : Space), VV a x * v x ^ 2 = (∫ (a_1 : Space), PP 0 a a_1 * (gradSq v a_1 / 2)) + ∫ (a_1 : Space), VV a a_1 * v a_1 ^ 2 -/ simp only [mul_div_assoc]
  rw [e]
  --> ⊢ 0 ≤ (∫ (x : Space), PP 0 a x * (gradSq v x / 2) + VV a x * v x ^ 2) + …
  refine le_trans ?_ (add_le_add S le_rfl)
  --> ⊢ 0 ≤ ∑ l ∈ range (nL a), ∑ m ∈ Icc (-↑l) ↑l, radialEnergy (fun r => prof 0 a (cell a r)) (fun r => A1 a (cell a r) - Z0 a (cell a r) / r) l (partialWave (ctr a) l m v) + …
  simp only [LM, sum_sigma, ← sum_add_distrib]
  --> ⊢ 0 ≤ ∑ x ∈ range (nL a), ∑ x_1 ∈ Icc (-↑x) ↑x, (radialEnergy (fun r => prof 0 a (cell a r)) … x (partialWave (ctr a) x x_1 v) + NLoc a x fun f g => (∫ (x_2 : Space), BB a f x x_1 x_2 * v x_2) * ∫ (x_2 : Space), BB a g x x_1 x_2 * v x_2)
  refine sum_nonneg fun l hl => sum_nonneg fun m _ => ?_
  --> l : ℕ;  hl : l ∈ range (nL a);  m : ℤ;  x✝ : m ∈ Icc (-↑l) ↑l
  --> ⊢ 0 ≤ radialEnergy (fun r => prof 0 a (cell a r)) … l (partialWave (ctr a) l m v) + NLoc a l fun f g => (∫ (x : Space), BB a f l m x * v x) * ∫ (x : Space), BB a g l m x * v x
  rw [mem_range] at hl
  --> hl : l < nL a
  refine le_trans ?_ (add_le_add (G.bound (by omega) (test_partialWave hv _ _ _)) le_rfl)
  --> ⊢ 0 ≤ quad (nM a) (tri a l) (cmean a (partialWave (ctr a) l m v)) + …
  have o (f : ℕ → ℝ) (h) := G.ovl (f := f) h l m hv
  --> o : ∀ (f : ℕ → ℝ), f (nM a) = 0 → ∫ (x : Space), BB a f l m x * v x = ∑ i ∈ range (nM a), cmean a (partialWave (ctr a) l m v) i * (vol a i * f i)
  generalize cmean a (partialWave (ctr a) l m v) = y at o ⊢
  --> y : ℕ → ℝ
  --> o : ∀ (f : ℕ → ℝ), f (nM a) = 0 → ∫ (x : Space), BB a f l m x * v x = ∑ i ∈ range (nM a), y i * (vol a i * f i)
  --> ⊢ 0 ≤ quad (nM a) (tri a l) y + …
  have P : 0 ≤ quad _ _ y := G.pd l hl y
  --> P : 0 ≤ quad (nM a) (fun i j => tri a l i j + ∑ k ∈ range (if l < 2 then nK a else 0), tF a l i k * tG a l j k - ∑ k ∈ range (nK a), tU a l i k * tV a l j k + ∑ k ∈ range (nF a l), tH a l i k * tH a l j k) y
  have q (u w : ℕ → ℝ) : quad (nM a) (fun i j => u i*w j) y = (∑ i ∈ range (nM a), y i*u i)*∑ i ∈ range (nM a), y i*w i := by
    rw [sum_mul_sum]; /-> ⊢ quad (nM a) (fun i j => u i * w j) y = ∑ i ∈ range (nM a), ∑ j ∈ range (nM a), y i * u i * (y j * w j) -/ exact sum_congr rfl fun _ _ => sum_congr rfl fun _ _ => by ring
  have li (c d : ℝ) (u w : ℕ → ℝ) : ∑ i ∈ range (nM a), y i*(vol a i*(c*u i+d*w i)) = c*(∑ i ∈ range (nM a), y i*(vol a i*u i))+d*∑ i ∈ range (nM a), y i*(vol a i*w i) := by
    simp only [mul_sum, ← sum_add_distrib]; /-> ⊢ … = ∑ x ∈ range (nM a), (c * (y x * (vol a x * u x)) + d * (y x * (vol a x * w x))) -/ exact sum_congr rfl fun _ _ => by ring
  rw [quad_add, quad_sub, quad_add, quad_sum, quad_sum, quad_sum, add_sub_assoc, add_assoc] at P
  --> P : 0 ≤ quad (nM a) (tri a l) y + (∑ a_1 ∈ range (if l < 2 then nK a else 0), quad (nM a) (fun i j => tF a l i a_1 * tG a l j a_1) y - ∑ a_1 ∈ range (nK a), quad (nM a) (fun i j => tU a l i a_1 * tV a l j a_1) y + ∑ a_1 ∈ range (nF a l), quad (nM a) (fun i j => tH a l i a_1 * tH a l j a_1) y)
  refine P.trans_eq ?_
  --> ⊢ quad (nM a) (tri a l) y + (∑ a_1 ∈ range (if l < 2 then nK a else 0), quad (nM a) (fun i j => tF a l i a_1 * tG a l j a_1) y - ∑ a_1 ∈ range (nK a), quad (nM a) (fun i j => tU a l i a_1 * tV a l j a_1) y + ∑ a_1 ∈ range (nF a l), quad (nM a) (fun i j => tH a l i a_1 * tH a l j a_1) y) = …
  simp only [q, NLoc, tF, tG, tU, tV, tH, li, o _ (ff0 _ _ _), o _ (uu0 _ _ _), o _ (gf0 _ _ _), o _ (gu0 _ _ _)]
  refine congrArg _ (congrArg₂ _ (congrArg₂ _ (sum_congr rfl fun _ _ => by ring) (sum_congr rfl fun _ _ => by ring)) (sum_congr rfl fun k h => ?_))
  --> k : ℕ;  h : k ∈ range (nF a l)
  --> ⊢ (∑ i ∈ range (nM a), y i * (vol a i * fil a k l i)) * ∑ i ∈ range (nM a), y i * (vol a i * fil a k l i) = (∫ (x : Space), BB a (fil a k l) l m x * v x) * ∫ (x : Space), BB a (fil a k l) l m x * v x
  rw [o _ (G.f0 l hl k (mem_range.1 h))]
noncomputable def WW (a : ℕ) (x : Config 21) := ∑ i, VV a (x i)+∑ k ∈ range (nK a), 1/2*SQ a k x
lemma wWW (a) : Weight (WW a) := (Weight.sum _ fun i _ => wVVi a i).add (.sum _ fun k _ => (slowSQ a k).weight.const_mul _)
lemma AtomOK.many (G : AtomOK a) (hP : Pauli 11 ψ) (hψ : Test ψ) (h1 : ∫ x, ψ x^2 = 1) :
   -cost a ≤ (∑ i, ∫ x, PP 0 a (x i)*gradSqOf i ψ x)/2+∫ x, WW a x*ψ x^2 := by
  have r := hψ.trial.rapid
  --> r : Rapid ψ
  have L (i) : 0 ≤ (∫ x, PP 0 a (x i)*gradSqOf i ψ x)/2+(∫ x, VV a (x i)*ψ x^2)+∑ p ∈ LM (nL a), NLoc a p.1 fun f g => rdm₁ ψ i (BB a f p.1 p.2) (BB a g p.1 p.2) := by
    simp only [← Slice.one_rdm]
    --> ⊢ 0 ≤ … + ∑ x ∈ LM (nL a), NLoc a x.fst fun f g => (Slice.one i).rdm ψ (BB a f x.fst x.snd) (BB a g x.fst x.snd)
    have o (f g l m) := (Slice.one i).lifts_overlaps r (bd_BB a f l m).slow.weight (bd_BB a g l m).slow.weight
    --> o : ∀ (f g : ℕ → ℝ) (l : ℕ) (m : ℤ), (Slice.one i).Lifts ψ (fun u => (∫ (y : Space), BB a f l m y * u y) * ∫ (y : Space), BB a g l m y * u y) ((Slice.one i).rdm ψ (BB a f l m) (BB a g l m))
    refine Slice.Lifts.le (r := fun v => (∫ x, PP 0 a x*gradSq v x)/2+(∫ x, VV a x*v x^2)+∑ p ∈ LM (nL a), NLoc a p.1 fun f g => (∫ x, BB a f p.1 p.2 x*v x)*∫ x, BB a g p.1 p.2 x*v x) (s := .one i) (ψ := ψ) .zero ?_ fun x => G.one (Slice.test _ hψ x)
    --> ⊢ (Slice.one i).Lifts ψ (fun v => ((∫ (x : Space), PP 0 a x * gradSq v x) / 2 + ∫ (x : Space), VV a x * v x ^ 2) + ∑ p ∈ LM (nL a), NLoc a p.fst fun f g => (∫ (x : Space), BB a f p.fst p.snd x * v x) * ∫ (x : Space), BB a g p.fst p.snd x * v x) (… + …)
    refine (((lifts_gradSq hψ i (bdP 0 a).slow.weight).div_const 2).add ((Slice.one i).lifts_mean r (wVV a))).add (.sum _ fun p _ => ?_)
    --> p : (_ : ℕ) × ℤ;  x✝ : p ∈ LM (nL a)
    --> ⊢ (Slice.one i).Lifts ψ (fun v => …) (NLoc a p.fst fun f g => (Slice.one i).rdm ψ (BB a f p.fst p.snd) (BB a g p.fst p.snd))
    exact ((Slice.Lifts.sum _ fun k _ => ((o _ _ _ _).const_mul _).add ((o _ _ _ _).const_mul _)).sub (.sum _ fun k _ => ((o _ _ _ _).const_mul _).add ((o _ _ _ _).const_mul _))).add (.sum _ fun k _ => o _ _ _ _)
  have S := sum_nonneg fun i (_ : i ∈ univ) => L i
  --> S : 0 ≤ ∑ i, (((∫ (x : Config 21), PP 0 a (x i) * gradSqOf i ψ x) / 2 + ∫ (x : Config 21), VV a (x i) * ψ x ^ 2) + ∑ p ∈ LM (nL a), NLoc a p.fst fun f g => rdm₁ ψ i (BB a f p.fst p.snd) (BB a g p.fst p.snd))
  rw [sum_add_distrib, sum_add_distrib, ← sum_div, sum_comm] at S
  --> S : 0 ≤ ((∑ i, ∫ (x : Config 21), PP 0 a (x i) * gradSqOf i ψ x) / 2 + ∑ x, ∫ (x_1 : Config 21), VV a (x_1 x) * ψ x_1 ^ 2) + ∑ y ∈ LM (nL a), ∑ x, NLoc a y.fst fun f g => rdm₁ ψ x (BB a f y.fst y.snd) (BB a g y.fst y.snd)
  have e (l) (R : Fin 21 → _) : ∑ i, NLoc a l (R i) = NLoc a l fun f g => ∑ i, R i f g := by
    simp only [NLoc, sum_add_distrib, sum_sub_distrib, mul_sum, sum_comm (s := (univ : Finset (Fin 21)))]
  simp only [e, ← RD.eq_1] at S
  --> S : 0 ≤ … + ∑ x ∈ LM (nL a), NLoc a x.fst fun f g => RD ψ (BB a f x.fst x.snd) (BB a g x.fst x.snd)
  unfold NLoc at S
  rw [sum_add_distrib, sum_sub_distrib] at S
  have e2 (F : ((_ : ℕ) × ℤ) → ℕ → ℝ) : ∑ p ∈ LM (nL a), ∑ k ∈ range (if p.1 < 2 then nK a else 0), F p k = ∑ p ∈ LM 2, ∑ k ∈ range (nK a), F p k := by
    rw [show LM 2 = (LM (nL a)).filter (·.1 < 2) by ext; have := G.l2; simp [LM]; omega, sum_filter]
    --> ⊢ … = ∑ a_1 ∈ LM (nL a), if a_1.fst < 2 then ∑ k ∈ range (nK a), F a_1 k else 0
    exact sum_congr rfl fun _ _ => by split_ifs <;> simp
  rw [e2, sum_comm (s := LM 2), sum_comm (s := LM (nL a)) (t := range (nK a))] at S
  have M := sum_le_sum fun k (h : k ∈ range (nK a)) => G.mode hP r h1 G.l2 G.l11 (G.md k (mem_range.1 h))
  --> M : ∑ i ∈ range (nK a), (alp a i * RL ψ a 2 (ff a i) (gu a i) + alp a i ^ 2 / 2 * m1 a i * RL ψ a 2 (ff a i) (ff a i) - (alp a i * RL ψ a (nL a) (uu a i) (gf a i) + alp a i ^ 2 / 2 * m2 a i * RL ψ a (nL a) (uu a i) (uu a i)) - 4 * Real.pi * (alp a i ^ 2 * (1 + tau a i + m1 a i))) ≤ ∑ i ∈ range (nK a), 1 / 2 * ∫ (x : Config 21), SQ a i x * ψ x ^ 2
  simp only [RL, mul_sum, sum_add_distrib, sum_sub_distrib] at M S
  have F : ∑ p ∈ LM (nL a), ∑ k ∈ range (nF a p.1), RD ψ (BB a (fil a k p.1) p.1 p.2) (BB a (fil a k p.1) p.1 p.2) ≤ ∑ l ∈ range (nL a), (2*(l:ℝ)+1)*∑ k ∈ range (nF a l), 2*∑ i ∈ range (nM a), vol a i*(fil a k l i*fil a k l i) := by
    rw [LM, sum_sigma]; refine sum_le_sum fun l hl => ?_
    --> l : ℕ;  hl : l ∈ range (nL a)
    --> ⊢ ∑ s ∈ Icc (-↑l) ↑l, ∑ k ∈ range (nF a ⟨l, s⟩.fst), RD ψ (BB a (fil a k ⟨l, s⟩.fst) ⟨l, s⟩.fst ⟨l, s⟩.snd) (BB a (fil a k ⟨l, s⟩.fst) ⟨l, s⟩.fst ⟨l, s⟩.snd) ≤ …
    rw [show 2*(l:ℝ)+1 = (Icc (-l:ℤ) l).card by norm_cast; simp; omega, ← nsmul_eq_mul]
    --> ⊢ … ≤ #(Icc (-↑l) ↑l) • …
    refine sum_le_card_nsmul _ _ _ fun m hm => sum_le_sum fun k hk => ?_
    --> m : ℤ;  hm : m ∈ Icc (-↑l) ↑l;  k : ℕ;  hk : k ∈ range (nF a ⟨l, m⟩.fst)
    --> ⊢ RD ψ (BB a (fil a k ⟨l, m⟩.fst) ⟨l, m⟩.fst ⟨l, m⟩.snd) (BB a (fil a k ⟨l, m⟩.fst) ⟨l, m⟩.fst ⟨l, m⟩.snd) ≤ …
    have z := G.f0 l (mem_range.1 hl) k (mem_range.1 hk)
    --> z : fil a k l (nM a) = 0
    simpa [G.orth z _ hm hm] using RD_le hP r h1 (G.rapid z l m)
  have I {W : Config 21 → ℝ} (h : Weight W) : Integrable fun x => W x*ψ x^2 := by fun_prop
  have W : ∫ x, WW a x*ψ x^2 = (∑ i, ∫ x, VV a (x i)*ψ x^2)+∑ k ∈ range (nK a), 1/2*∫ x, SQ a k x*ψ x^2 := by
    have w (k) := (slowSQ a k).weight.const_mul (1/2)
    --> w : ∀ (k : ℕ), Weight fun x => 1 / 2 * SQ a k x
    simp only [WW, add_mul]
    --> ⊢ ∫ (x : Config 21), (∑ i, VV a (x i)) * ψ x ^ 2 + (∑ k ∈ range (nK a), 1 / 2 * SQ a k x) * ψ x ^ 2 = …
    rw [integral_add (I (.sum _ fun i _ => wVVi a i)) (I (.sum _ fun k _ => w k))]
    --> ⊢ (∫ (a_1 : Config 21), (∑ i, VV a (a_1 i)) * ψ a_1 ^ 2) + ∫ (a_1 : Config 21), (∑ i ∈ range (nK a), 1 / 2 * SQ a i a_1) * ψ a_1 ^ 2 = …
    simp only [sum_mul]
    --> ⊢ (∫ (a_1 : Config 21), ∑ i, VV a (a_1 i) * ψ a_1 ^ 2) + ∫ (a_1 : Config 21), ∑ i ∈ range (nK a), 1 / 2 * SQ a i a_1 * ψ a_1 ^ 2 = …
    rw [integral_finsetSum _ fun i _ => I (wVVi a i), integral_finsetSum _ fun k _ => I (w k)]
    --> ⊢ (∑ i, ∫ (a_1 : Config 21), VV a (a_1 i) * ψ a_1 ^ 2) + ∑ i ∈ range (nK a), ∫ (a_1 : Config 21), 1 / 2 * SQ a i a_1 * ψ a_1 ^ 2 = …
    simp only [mul_assoc, integral_const_mul]
  unfold cost
  --> ⊢ -(∑ k ∈ range (nK a), 4 * Real.pi * (alp a k ^ 2 * (1 + tau a k + m1 a k)) + ∑ l ∈ range (nL a), (2 * ↑l + 1) * ∑ k ∈ range (nF a l), 2 * ∑ i ∈ range (nM a), vol a i * (fil a k l i * fil a k l i)) ≤ …
  linarith
end
end

-- Module Pt
section
section
open QM Finset Numerics
lemma erf_soft (x) : erf x = softCoulomb x 1 := by simp [softCoulomb_eq_erf]
lemma erf_z : erf 0 = 0 := by simp [erf_soft, softCoulomb]
lemma erf_le1 (x) : erf x ≤ 1 := by simpa [erf_soft] using softCoulomb_le x one_pos
lemma erf_mon : Monotone erf := by simpa only [← erf_soft] using softCoulomb_mono 1
lemma erf_der (m x : ℝ) : HasDerivAt (fun x => erf (m*x)) (2/√Real.pi*m*Real.exp (-(m*x)^2)) x := by
  simp only [erf_soft]
  --> ⊢ HasDerivAt (fun x => softCoulomb (m * x) 1) (2 / √Real.pi * m * Real.exp (-(m * x) ^ 2)) x
  exact ((QM.Kernel.hasDerivAt_soft (m*x) 1).comp x ((hasDerivAt_id' x).const_mul m)).congr_deriv (by simp; /-> ⊢ 2 / √Real.pi * Real.exp (-(m * x) ^ 2) * m = 2 / √Real.pi * m * Real.exp (-(m * x) ^ 2) -/ ring)
lemma erf_chord {m a b r : ℝ} (hm : 0 ≤ m) (ha : 0 ≤ a) (h1 : a ≤ r) (h2 : r < b) : erf (m*a)+(erf (m*b)-erf (m*a))/(b-a)*(r-a) ≤ erf (m*r) := by
  have d : Differentiable ℝ fun x => erf (m*x) := fun x => (erf_der m x).differentiableAt
  have c : ConcaveOn ℝ (Set.Ici 0) fun x => erf (m*x) := AntitoneOn.concaveOn_of_deriv (convex_Ici _) d.continuous.continuousOn d.differentiableOn fun x hx y _ h => by
    --> x : ℝ;  hx : x ∈ interior (Set.Ici 0);  y : ℝ;  x✝ : y ∈ interior (Set.Ici 0);  h : x ≤ y
    --> ⊢ deriv (fun x => erf (m * x)) y ≤ deriv (fun x => erf (m * x)) x
    have : 0 ≤ x := interior_subset hx
    simp only [(erf_der _ _).deriv]; /-> ⊢ 2 / √Real.pi * m * Real.exp (-(m * y) ^ 2) ≤ 2 / √Real.pi * m * Real.exp (-(m * x) ^ 2) -/ gcongr
  have p : 0 < b-a := by linarith
  have := c.2 (x := a) ha (y := b) (by simp; linarith) (div_nonneg (sub_nonneg.2 h2.le) p.le) (div_nonneg (sub_nonneg.2 h1) p.le) (by field_simp; /-> ⊢ b - r + (r - a) = b - a -/ ring)
  --> this : ((b - r) / (b - a)) • (fun x => erf (m * x)) a + ((r - a) / (b - a)) • (fun x => erf (m * x)) b ≤ (fun x => erf (m * x)) (((b - r) / (b - a)) • a + ((r - a) / (b - a)) • b)
  simp only [smul_eq_mul] at this
  --> this : (b - r) / (b - a) * erf (m * a) + (r - a) / (b - a) * erf (m * b) ≤ erf (m * ((b - r) / (b - a) * a + (r - a) / (b - a) * b))
  rw [show (b-r)/(b-a)*a+(r-a)/(b-a)*b = r by field_simp; ring] at this
  --> this : (b - r) / (b - a) * erf (m * a) + (r - a) / (b - a) * erf (m * b) ≤ erf (m * r)
  exact le_of_eq_of_le (by field_simp; ring) this
lemma Bf_nn {m d : ℝ} (hm : 0 ≤ m) (hd : 0 < d) : 0 ≤ Bf m d := by
  have := sub_nonneg.2 (erf_le1 (m*d)); unfold Bf; /-> this : 0 ≤ 1 - erf (m * d)  ⊢ 0 ≤ ((1 - erf (m * d)) / d ^ 3 + 2 / √Real.pi * m * Real.exp (-(m * d) ^ 2) / d ^ 2) / 2 -/ positivity
lemma W_tan {m c d : ℝ} (hm : 0 ≤ m) (hc : 0 < c) (hd : 0 < d) : (1-erf (m*c))/c+Bf m c*c^2 ≤ (1-erf (m*d))/d+Bf m c*d^2 := by
  have B {x y : ℝ} (hx : 0 < x) (h : x ≤ y) : Bf m y ≤ Bf m x := by
    have := sub_nonneg.2 (erf_le1 (m*x))
    --> this : 0 ≤ 1 - erf (m * x)
    have := erf_mon (mul_le_mul_of_nonneg_left h hm)
    --> this : erf (m * x) ≤ erf (m * y)
    unfold Bf; /-> ⊢ ((1 - erf (m * y)) / y ^ 3 + 2 / √Real.pi * m * Real.exp (-(m * y) ^ 2) / y ^ 2) / 2 ≤ ((1 - erf (m * x)) / x ^ 3 + 2 / √Real.pi * m * Real.exp (-(m * x) ^ 2) / x ^ 2) / 2 -/ gcongr
  let f x := (1-erf (m*x))/x+Bf m c*x^2
  have D (x) (h : 0 < x) : HasDerivAt f (2*x*(Bf m c-Bf m x)) x :=
    ((((erf_der m x).const_sub 1).fun_div (hasDerivAt_id' x) h.ne').fun_add ((hasDerivAt_pow 2 x).const_mul (Bf m c))).congr_deriv (by generalize Bf m c = b; unfold Bf; norm_num; field_simp; /-> x : ℝ;  h : 0 < x;  b : ℝ  ⊢ -(2 * m * x * Real.exp (-(m ^ 2 * x ^ 2))) - √Real.pi * (1 - erf (m * x)) + 2 * √Real.pi * x ^ 3 * b = 2 * √Real.pi * x ^ 3 * b - (√Real.pi * (1 - erf (m * x)) + 2 * m * x * Real.exp (-(m ^ 2 * x ^ 2))) -/ ring)
  have M {x y} (hx : 0 < x) (h : x < y) := exists_hasDerivAt_eq_slope f _ h (fun z hz => (D z (hx.trans_le hz.1)).continuousAt.continuousWithinAt) fun z hz => D z (hx.trans hz.1)
  --> M : ∀ {x y : ℝ}, 0 < x → x < y → ∃ c_1 ∈ Set.Ioo x y, 2 * c_1 * (Bf m c - Bf m c_1) = (f y - f x) / (y - x)
  show f c ≤ f d
  rcases lt_trichotomy c d with h | h | h
  --> h : c < d
  · obtain ⟨z,hz,e⟩ := M hc h
    --> z : ℝ;  hz : z ∈ Set.Ioo c d;  e : 2 * z * (Bf m c - Bf m z) = (f d - f c) / (d - c)
    rw [eq_div_iff (by linarith)] at e
    --> e : 2 * z * (Bf m c - Bf m z) * (d - c) = f d - f c
    linarith [mul_nonneg (mul_nonneg (hc.trans hz.1).le (sub_nonneg.2 (B hc hz.1.le))) (sub_nonneg.2 h.le)]
  --> h : c = d
  · exact (congrArg f h).le
  --> h : d < c
  · obtain ⟨z,hz,e⟩ := M hd h
    --> z : ℝ;  hz : z ∈ Set.Ioo d c;  e : 2 * z * (Bf m c - Bf m z) = (f c - f d) / (c - d)
    rw [eq_div_iff (by linarith)] at e
    --> e : 2 * z * (Bf m c - Bf m z) * (c - d) = f c - f d
    linarith [mul_nonneg (mul_nonneg (hd.trans hz.1).le (sub_nonneg.2 (B (hd.trans hz.1) hz.2.le))) (sub_nonneg.2 h.le)]
lemma pos_ite {p : Prop} [Decidable p] (h : 0 < if p then 1 else 0) : p := by by_contra c; simp [c] at h
lemma Grid.screen {a} (G : Grid a) (hq : ∀ j < 8, 0 ≤ qq a j) (h1 : rr a 1 ≤ 0.000000005) (hZ : ZZ a ≤ 13) {r : ℝ} (hr : 0 < r) :
    A0 a (cell a r)-Z0 a (cell a r)/r ≤ ∑ j ∈ range 8, qq a j*softCoulomb (mus a j) r-ZZ a/r+1/10^7*(1/r^2) := by
  have lo := G.lo hr.le
  --> lo : rr a (cell a r) ≤ r
  have hi := @cell_hi a r
  --> hi : cell a r < nM a → r < rr a (cell a r + 1)
  have le := cell_le a r
  --> le : cell a r < nM a + 1
  generalize cell a r = i at *
  --> i : ℕ;  lo : rr a i ≤ r;  hi : i < nM a → r < rr a (i + 1);  le : i < nM a + 1
  --> ⊢ A0 a i - Z0 a i / r ≤ ∑ j ∈ range 8, qq a j * softCoulomb (mus a j) r - ZZ a / r + 1 / 10 ^ 7 * (1 / r ^ 2)
  have S : ∑ j ∈ range 8, qq a j*slo a i j+(∑ j ∈ range 8, qq a j*(erf (mus a j*rr a i)-slo a i j*rr a i))/r ≤ ∑ j ∈ range 8, qq a j*softCoulomb (mus a j) r := by
    rw [sum_div, ← sum_add_distrib]; refine sum_le_sum fun j h => ?_
    --> j : ℕ;  h : j ∈ range 8  ⊢ qq a j * slo a i j + … / r ≤ qq a j * softCoulomb (mus a j) r
    have m : 0 ≤ mus a j := by unfold mus; /-> ⊢ 0 ≤ 1 / √(ww (a / 4) + vv j) -/ positivity
    have k : erf (mus a j*rr a i)+slo a i j*(r-rr a i) ≤ erf (mus a j*r) := by
      unfold slo; split_ifs with c
      --> c : i < nM a
      --> ⊢ erf (mus a j * rr a i) + (erf (mus a j * rr a (i + 1)) - erf (mus a j * rr a i)) / (rr a (i + 1) - rr a i) * (r - rr a i) ≤ erf (mus a j * r)
      · exact erf_chord m (G.nn c.le) lo (hi c)
      --> c : ¬i < nM a  ⊢ erf (mus a j * rr a i) + 0 * (r - rr a i) ≤ erf (mus a j * r)
      · simpa using erf_mon (mul_le_mul_of_nonneg_left lo m)
    rw [softCoulomb_eq_erf _ hr.ne']
    --> ⊢ … ≤ qq a j * (erf (mus a j * r) / r)
    exact le_of_eq_of_le (by field_simp; ring) (mul_le_mul_of_nonneg_left (div_le_div_of_nonneg_right k hr.le) (hq j (mem_range.1 h)))
  unfold A0 Z0
  --> ⊢ (∑ j ∈ range 8, qq a j * slo a i j + if i = 0 then 1000 else 0) - (if i = 0 then 0 else ZZ a - ∑ j ∈ range 8, qq a j * (erf (mus a j * rr a i) - slo a i j * rr a i)) / r ≤ …
  split_ifs with c
  --> c : i = 0  ⊢ ∑ j ∈ range 8, qq a j * slo a i j + 1000 - 0 / r ≤ …
  · subst c
    --> lo : rr a 0 ≤ r;  hi : 0 < nM a → r < rr a (0 + 1);  le : 0 < nM a + 1
    --> S : ∑ j ∈ range 8, qq a j * slo a 0 j + (∑ j ∈ range 8, qq a j * (erf (mus a j * rr a 0) - slo a 0 j * rr a 0)) / r ≤ …
    --> ⊢ ∑ j ∈ range 8, qq a j * slo a 0 j + 1000 - 0 / r ≤ …
    simp only [G.z, mul_zero, erf_z, sub_zero, sum_const_zero, zero_div] at S ⊢
    --> S : ∑ j ∈ range 8, qq a j * slo a 0 j + 0 ≤ ∑ j ∈ range 8, qq a j * softCoulomb (mus a j) r
    --> ⊢ ∑ j ∈ range 8, qq a j * slo a 0 j + 1000 ≤ ∑ j ∈ range 8, qq a j * softCoulomb (mus a j) r - ZZ a / r + 1 / 10 ^ 7 * (1 / r ^ 2)
    have := (hi G.pos).le.trans h1
    --> this : r ≤ 5e-9
    have : 1000+ZZ a/r ≤ 1/10^7*(1/r^2) := by field_simp; /-> ⊢ r * (1000 * r + ZZ a) * 10 ^ 7 ≤ 1 -/ nlinarith
    linarith
  --> c : ¬i = 0  ⊢ ∑ j ∈ range 8, qq a j * slo a i j + 0 - (ZZ a - …) / r ≤ …
  · rw [sub_div]; /-> ⊢ … - (ZZ a / r - (∑ j ∈ range 8, …) / r) ≤ … -/ linarith [(by positivity : 0 ≤ 1/r^2)]

def AxisOK (G : ℕ) := ∀ b < 4, ∀ k < 3, gO G k+8.1 ≤ XX (4*G+b) k ∧ XX (4*G+b) k+8.1 ≤ gO G k+gn G k*gh ∧ ∀ i < gn G k+1, gD (4*G+b) k i ≤ 400*(gO G k+(i:ℝ)*gh-XX (4*G+b) k)^2 ∧ 400*(gO G k+(i:ℝ)*gh-XX (4*G+b) k)^2 ≤ (gD (4*G+b) k i:ℝ)+1
def TabOK := ∀ n < 25601, ∀ a < 8, ∀ i < nM a+1, (i < nM a ∧ rr a (i+1) < dlo n) ∨ (n < 25600 ∧ dhi n < rr a i) ∨ ∀ t < 3, prof t a i ≤ (gF a n t:ℝ)/100000000-10
lemma partition3 {G} (hG : G < 2) (gr : ∀ b < 4, Grid (4*G+b)) (h0 : 0 < gh) (hs : gh < 0.1) (A : AxisOK G) (T : TabOK)
  (H : ∀ i < gn G 0+1, ∀ j < gn G 1+1, ∀ k < gn G 2+1, 0 < g3 G (gI (4*G+0) i j k) (gI (4*G+1) i j k) (gI (4*G+2) i j k) (gI (4*G+3) i j k)) (x : Space) {t} (ht : t < 3) :
  ∑ b ∈ range 4, prof t (4*G+b) (cell (4*G+b) ‖x - !₂[XX (4*G+b) 0, XX (4*G+b) 1, XX (4*G+b) 2]‖) ≤ tp t G := by
  have ax (k) (hk : k < 3) (u : ℝ) : ∃ v, (v = u ∨ ∀ b < 4, 8.1^2 ≤ (u-XX (4*G+b) k)^2 ∧ 8.1^2 ≤ (v-XX (4*G+b) k)^2) ∧ ∃ i < gn G k+1, (v-(gO G k+(i:ℝ)*gh))^2 ≤ gh^2/4 := by
    have a0 := A 0 (by omega) k hk
    --> a0 : gO G k + 8.1 ≤ XX (4 * G + 0) k ∧ XX (4 * G + 0) k + 8.1 ≤ gO G k + ↑(gn G k) * gh ∧ ∀ i < gn G k + 1, ↑(gD (4 * G + 0) k i) ≤ 400 * (gO G k + ↑i * gh - XX (4 * G + 0) k) ^ 2 ∧ 400 * (gO G k + ↑i * gh - XX (4 * G + 0) k) ^ 2 ≤ ↑(gD (4 * G + 0) k i) + 1
    obtain ⟨v,l,h,e⟩ : ∃ v, gO G k ≤ v ∧ v ≤ gO G k+gn G k*gh ∧ (v = u ∨ ∀ b < 4, 8.1^2 ≤ (u-XX (4*G+b) k)^2 ∧ 8.1^2 ≤ (v-XX (4*G+b) k)^2) := by
      rcases le_total u (gO G k) with c | c
      --> c : u ≤ gO G k
      · exact ⟨_, le_rfl, by linarith [a0.1,a0.2.1], .inr fun b hb => by have := (A b hb k hk).1; /-> b : ℕ;  hb : b < 4;  this : gO G k + 8.1 ≤ XX (4 * G + b) k  ⊢ 8.1 ^ 2 ≤ (u - XX (4 * G + b) k) ^ 2 ∧ 8.1 ^ 2 ≤ (gO G k - XX (4 * G + b) k) ^ 2 -/ constructor <;> nlinarith⟩
      --> c : gO G k ≤ u
      rcases le_total u (gO G k+gn G k*gh) with d | d
      --> d : u ≤ gO G k + ↑(gn G k) * gh
      · exact ⟨u,c,d,.inl rfl⟩
      --> d : gO G k + ↑(gn G k) * gh ≤ u
      · exact ⟨_, by linarith [a0.1,a0.2.1], le_rfl, .inr fun b hb => by have := (A b hb k hk).2.1; /-> b : ℕ;  hb : b < 4;  this : XX (4 * G + b) k + 8.1 ≤ gO G k + ↑(gn G k) * gh  ⊢ 8.1 ^ 2 ≤ (u - XX (4 * G + b) k) ^ 2 ∧ 8.1 ^ 2 ≤ (gO G k + ↑(gn G k) * gh - XX (4 * G + b) k) ^ 2 -/ constructor <;> nlinarith⟩
    have p : 0 ≤ (v-gO G k+gh/2)/gh := div_nonneg (by linarith) h0.le
    have f1 := (le_div_iff₀ h0).1 (Nat.floor_le p)
    --> f1 : ↑⌊(v - gO G k + gh / 2) / gh⌋₊ * gh ≤ v - gO G k + gh / 2
    have f2 := (div_lt_iff₀ h0).1 (Nat.lt_floor_add_one ((v-gO G k+gh/2)/gh))
    --> f2 : v - gO G k + gh / 2 < (↑⌊(v - gO G k + gh / 2) / gh⌋₊ + 1) * gh
    refine ⟨v,e,⌊(v-gO G k+gh/2)/gh⌋₊, ?_, by nlinarith⟩
    --> ⊢ ⌊(v - gO G k + gh / 2) / gh⌋₊ < gn G k + 1
    rw [Nat.floor_lt p, div_lt_iff₀ h0]; push_cast; /-> ⊢ v - gO G k + gh / 2 < (↑(gn G k) + 1) * gh -/ linarith
  obtain ⟨u,eu,i,hi,du⟩ := ax 0 (by omega) (x 0)
  --> u : ℝ
  --> eu : u = x.ofLp 0 ∨ ∀ b < 4, 8.1 ^ 2 ≤ (x.ofLp 0 - XX (4 * G + b) 0) ^ 2 ∧ 8.1 ^ 2 ≤ (u - XX (4 * G + b) 0) ^ 2
  --> i : ℕ;  hi : i < gn G 0 + 1;  du : (u - (gO G 0 + ↑i * gh)) ^ 2 ≤ gh ^ 2 / 4
  obtain ⟨v,ev,j,hj,dv⟩ := ax 1 (by omega) (x 1)
  --> v : ℝ
  --> ev : v = x.ofLp 1 ∨ ∀ b < 4, 8.1 ^ 2 ≤ (x.ofLp 1 - XX (4 * G + b) 1) ^ 2 ∧ 8.1 ^ 2 ≤ (v - XX (4 * G + b) 1) ^ 2
  --> j : ℕ;  hj : j < gn G 1 + 1;  dv : (v - (gO G 1 + ↑j * gh)) ^ 2 ≤ gh ^ 2 / 4
  obtain ⟨w,ew,k,hk,dw⟩ := ax 2 (by omega) (x 2)
  --> w : ℝ
  --> ew : w = x.ofLp 2 ∨ ∀ b < 4, 8.1 ^ 2 ≤ (x.ofLp 2 - XX (4 * G + b) 2) ^ 2 ∧ 8.1 ^ 2 ≤ (w - XX (4 * G + b) 2) ^ 2
  --> k : ℕ;  hk : k < gn G 2 + 1;  dw : (w - (gO G 2 + ↑k * gh)) ^ 2 ≤ gh ^ 2 / 4
  have ns (x : Space) (a b c : ℝ) : ‖x - !₂[a,b,c]‖^2 = (x 0-a)^2+(x 1-b)^2+(x 2-c)^2 := by simp [EuclideanSpace.real_norm_sq_eq, Fin.sum_univ_three]
  have ns' (x y z a b c : ℝ) : ‖(!₂[x,y,z] : Space) - !₂[a,b,c]‖^2 = (x-a)^2+(y-b)^2+(z-c)^2 := ns _ _ _ _
  let y : Space := !₂[gO G 0+i*gh,gO G 1+j*gh,gO G 2+k*gh]
  let z : Space := !₂[u,v,w]
  have near : ‖z-y‖ ≤ 0.867*gh := le_of_sq_le_sq (by rw [ns']; linarith [sq_nonneg gh]) (by positivity)
  have K (b) (hb : b < 4) : prof t (4*G+b) (cell (4*G+b) ‖x - !₂[XX (4*G+b) 0, XX (4*G+b) 1, XX (4*G+b) 2]‖) ≤ (gF (4*G+b) (gI (4*G+b) i j k) t:ℝ)/100000000-10 := by
    set c : Space := !₂[XX (4*G+b) 0, XX (4*G+b) 1, XX (4*G+b) 2]
    --> ⊢ prof t (4 * G + b) (cell (4 * G + b) ‖x - c‖) ≤ ↑(gF (4 * G + b) (gI (4 * G + b) i j k) t) / 100000000 - 10
    have far : ‖z-c‖ = ‖x-c‖ ∨ 8.1 ≤ ‖x-c‖ ∧ 8.1 ≤ ‖z-c‖ := by
      rw [← sq_eq_sq₀ (norm_nonneg _) (norm_nonneg _), ← sq_le_sq₀ (by norm_num) (norm_nonneg (x-c)), ← sq_le_sq₀ (by norm_num) (norm_nonneg (z-c)), ns x, ns']
      --> ⊢ (u - XX (4 * G + b) 0) ^ 2 + (v - XX (4 * G + b) 1) ^ 2 + (w - XX (4 * G + b) 2) ^ 2 = (x.ofLp 0 - XX (4 * G + b) 0) ^ 2 + (x.ofLp 1 - XX (4 * G + b) 1) ^ 2 + (x.ofLp 2 - XX (4 * G + b) 2) ^ 2 ∨ 8.1 ^ 2 ≤ (x.ofLp 0 - XX (4 * G + b) 0) ^ 2 + (x.ofLp 1 - XX (4 * G + b) 1) ^ 2 + (x.ofLp 2 - XX (4 * G + b) 2) ^ 2 ∧ 8.1 ^ 2 ≤ (u - XX (4 * G + b) 0) ^ 2 + (v - XX (4 * G + b) 1) ^ 2 + (w - XX (4 * G + b) 2) ^ 2
      have s (u k) := sq_nonneg (u-XX (4*G+b) k)
      --> s : ∀ (u : ℝ) (k : ℕ), 0 ≤ (u - XX (4 * G + b) k) ^ 2
      rcases eu with eu | e; rcases ev with ev | e; rcases ew with ew | e
      --> eu : u = x.ofLp 0;  ev : v = x.ofLp 1;  ew : w = x.ofLp 2
      · left; /-> ⊢ (u - XX (4 * G + b) 0) ^ 2 + (v - XX (4 * G + b) 1) ^ 2 + (w - XX (4 * G + b) 2) ^ 2 = (x.ofLp 0 - XX (4 * G + b) 0) ^ 2 + (x.ofLp 1 - XX (4 * G + b) 1) ^ 2 + (x.ofLp 2 - XX (4 * G + b) 2) ^ 2 -/ rw [eu,ev,ew]
      --> eu : u = x.ofLp 0;  ev : v = x.ofLp 1
      --> e : ∀ b < 4, 8.1 ^ 2 ≤ (x.ofLp 2 - XX (4 * G + b) 2) ^ 2 ∧ 8.1 ^ 2 ≤ (w - XX (4 * G + b) 2) ^ 2
      all_goals right; constructor <;> linarith only [(e b hb).1, (e b hb).2, s u 0, s v 1, s w 2, s (x 0) 0, s (x 1) 1, s (x 2) 2]
    have tr := abs_le.1 ((abs_norm_sub_norm_le (z-c) (y-c)).trans (by simpa using near : ‖z-c-(y-c)‖ ≤ 0.867*gh))
    --> tr : -(0.867 * gh) ≤ ‖z - c‖ - ‖y - c‖ ∧ ‖z - c‖ - ‖y - c‖ ≤ 0.867 * gh
    have a0 := (A b hb 0 (by omega)).2.2 i hi
    --> a0 : ↑(gD (4 * G + b) 0 i) ≤ 400 * (gO G 0 + ↑i * gh - XX (4 * G + b) 0) ^ 2 ∧ 400 * (gO G 0 + ↑i * gh - XX (4 * G + b) 0) ^ 2 ≤ ↑(gD (4 * G + b) 0 i) + 1
    have a1 := (A b hb 1 (by omega)).2.2 j hj
    --> a1 : ↑(gD (4 * G + b) 1 j) ≤ 400 * (gO G 1 + ↑j * gh - XX (4 * G + b) 1) ^ 2 ∧ 400 * (gO G 1 + ↑j * gh - XX (4 * G + b) 1) ^ 2 ≤ ↑(gD (4 * G + b) 1 j) + 1
    have a2 := (A b hb 2 (by omega)).2.2 k hk
    --> a2 : ↑(gD (4 * G + b) 2 k) ≤ 400 * (gO G 2 + ↑k * gh - XX (4 * G + b) 2) ^ 2 ∧ 400 * (gO G 2 + ↑k * gh - XX (4 * G + b) 2) ^ 2 ≤ ↑(gD (4 * G + b) 2 k) + 1
    have ny : ‖y-c‖^2 = _ := ns' ..
    --> ny : ‖y - c‖ ^ 2 = (gO G 0 + ↑i * gh - XX (4 * G + b) 0) ^ 2 + (gO G 1 + ↑j * gh - XX (4 * G + b) 1) ^ 2 + (gO G 2 + ↑k * gh - XX (4 * G + b) 2) ^ 2
    have n1 : gI (4*G+b) i j k ≤ 25600 := min_le_right _ _
    have n2 : (gI (4*G+b) i j k:ℝ) ≤ _ := Nat.cast_le.2 (min_le_left _ _)
    --> n2 : ↑(gI (4 * G + b) i j k) ≤ ↑(gD (4 * G + b) 0 i + gD (4 * G + b) 1 j + gD (4 * G + b) 2 k)
    push_cast at n2
    --> n2 : ↑(gI (4 * G + b) i j k) ≤ ↑(gD (4 * G + b) 0 i) + ↑(gD (4 * G + b) 1 j) + ↑(gD (4 * G + b) 2 k)
    rcases T _ (Nat.lt_succ_of_le n1) (4*G+b) (by omega) _ (cell_le _ ‖x-c‖) with ⟨p,q⟩ | ⟨p,q⟩ | h
    --> p : cell (4 * G + b) ‖x - c‖ < nM (4 * G + b)
    --> q : rr (4 * G + b) (cell (4 * G + b) ‖x - c‖ + 1) < dlo (gI (4 * G + b) i j k)
    · exfalso
      --> ⊢ False
      have := cell_hi p
      --> this : ‖x - c‖ < rr (4 * G + b) (cell (4 * G + b) ‖x - c‖ + 1)
      have s1 : √((gI (4*G+b) i j k:ℝ)/400) ≤ ‖y-c‖ := Real.sqrt_le_iff.2 ⟨norm_nonneg _, by linarith only [ny,n2,a0.1,a1.1,a2.1]⟩
      have s2 : √((gI (4*G+b) i j k:ℝ)/400) ≤ 8 := Real.sqrt_le_iff.2 ⟨by norm_num, by rify at n1; /-> n1 : ↑(gI (4 * G + b) i j k) ≤ 25600  ⊢ ↑(gI (4 * G + b) i j k) / 400 ≤ 8 ^ 2 -/ linarith only [n1]⟩
      unfold dlo at q
      --> q : rr (4 * G + b) (cell (4 * G + b) ‖x - c‖ + 1) < √(↑(gI (4 * G + b) i j k) / 400) - 0.867 * gh
      rcases far with f | ⟨f,_⟩ <;> linarith only [f,q,s1,s2,this,tr.1,h0]
    --> p : gI (4 * G + b) i j k < 25600
    --> q : dhi (gI (4 * G + b) i j k) < rr (4 * G + b) (cell (4 * G + b) ‖x - c‖)
    · exfalso
      --> ⊢ False
      have := (gr b hb).lo (norm_nonneg (x-c))
      --> this : rr (4 * G + b) (cell (4 * G + b) ‖x - c‖) ≤ ‖x - c‖
      have e : gI (4*G+b) i j k = gD (4*G+b) 0 i+gD (4*G+b) 1 j+gD (4*G+b) 2 k := by unfold gI at p ⊢; /-> p : min (gD (4 * G + b) 0 i + gD (4 * G + b) 1 j + gD (4 * G + b) 2 k) 25600 < 25600  ⊢ min (… + gD (4 * G + b) 2 k) 25600 = gD (4 * G + b) 0 i + gD (4 * G + b) 1 j + gD (4 * G + b) 2 k -/ omega
      rify at e p
      --> e : ↑(gI (4 * G + b) i j k) = ↑(gD (4 * G + b) 0 i) + ↑(gD (4 * G + b) 1 j) + ↑(gD (4 * G + b) 2 k)
      --> p : ↑(gI (4 * G + b) i j k) < 25600
      have s1 : ‖y-c‖ ≤ √(((gI (4*G+b) i j k:ℝ)+3)/400) := Real.le_sqrt_of_sq_le (by linarith only [ny,e,a0.2,a1.2,a2.2])
      have s2 : √(((gI (4*G+b) i j k:ℝ)+3)/400) ≤ 8.01 := Real.sqrt_le_iff.2 ⟨by norm_num, by linarith only [p]⟩
      unfold dhi at q
      --> q : √((↑(gI (4 * G + b) i j k) + 3) / 400) + 0.867 * gh < rr (4 * G + b) (cell (4 * G + b) ‖x - c‖)
      rcases far with f | ⟨_,f⟩ <;> linarith only [f,q,s1,s2,this,tr.2,hs]
    --> h : ∀ t < 3, prof t (4 * G + b) (cell (4 * G + b) ‖x - c‖) ≤ ↑(gF (4 * G + b) (gI (4 * G + b) i j k) t) / 100000000 - 10
    · exact h t ht
  have S : 0 < g1 G t (gI (4*G+0) i j k) (gI (4*G+1) i j k) (gI (4*G+2) i j k) (gI (4*G+3) i j k) := by
    have := H i hi j hj k hk
    --> this : 0 < g3 G (gI (4 * G + 0) i j k) (gI (4 * G + 1) i j k) (gI (4 * G + 2) i j k) (gI (4 * G + 3) i j k)
    unfold g3 at this
    --> this : 0 < if 0 < g1 G 0 (gI (4 * G + 0) i j k) (gI (4 * G + 1) i j k) (gI (4 * G + 2) i j k) (gI (4 * G + 3) i j k) ∧ 0 < g1 G 1 (gI (4 * G + 0) i j k) (gI (4 * G + 1) i j k) (gI (4 * G + 2) i j k) (gI (4 * G + 3) i j k) ∧ 0 < g1 G 2 (gI (4 * G + 0) i j k) (gI (4 * G + 1) i j k) (gI (4 * G + 2) i j k) (gI (4 * G + 3) i j k) then 1 else 0
    obtain ⟨_,_,_⟩ := pos_ite this
    --> left✝¹ : 0 < g1 G 0 (gI (4 * G + 0) i j k) (gI (4 * G + 1) i j k) (gI (4 * G + 2) i j k) (gI (4 * G + 3) i j k)
    --> left✝ : 0 < g1 G 1 (gI (4 * G + 0) i j k) (gI (4 * G + 1) i j k) (gI (4 * G + 2) i j k) (gI (4 * G + 3) i j k)
    --> right✝ : 0 < g1 G 2 (gI (4 * G + 0) i j k) (gI (4 * G + 1) i j k) (gI (4 * G + 2) i j k) (gI (4 * G + 3) i j k)
    interval_cases t <;> assumption
  unfold g1 at S
  --> S : 0 < if gF (4 * G + 0) (gI (4 * G + 0) i j k) t + gF (4 * G + 1) (gI (4 * G + 1) i j k) t + gF (4 * G + 2) (gI (4 * G + 2) i j k) t + gF (4 * G + 3) (gI (4 * G + 3) i j k) t ≤ gS t G then 1 else 0
  have S := pos_ite S
  --> S : gF (4 * G + 0) (gI (4 * G + 0) i j k) t + gF (4 * G + 1) (gI (4 * G + 1) i j k) t + gF (4 * G + 2) (gI (4 * G + 2) i j k) t + gF (4 * G + 3) (gI (4 * G + 3) i j k) t ≤ gS t G
  rify at S
  --> S : ↑(gF (4 * G + 0) (gI (4 * G + 0) i j k) t) + ↑(gF (4 * G + 1) (gI (4 * G + 1) i j k) t) + ↑(gF (4 * G + 2) (gI (4 * G + 2) i j k) t) + ↑(gF (4 * G + 3) (gI (4 * G + 3) i j k) t) ≤ ↑(gS t G)
  simp only [sum_range_succ, sum_range_zero, tp]
  have K0 := K 0 (by omega)
  --> K0 : prof t (4 * G + 0) (cell (4 * G + 0) ‖x - !₂[XX (4 * G + 0) 0, XX (4 * G + 0) 1, XX (4 * G + 0) 2]‖) ≤ ↑(gF (4 * G + 0) (gI (4 * G + 0) i j k) t) / 100000000 - 10
  --> ⊢ (long)
  simp only [add_zero] at K0 S ⊢
  --> K0 : prof t (4 * G) (cell (4 * G) ‖x - !₂[XX (4 * G) 0, XX (4 * G) 1, XX (4 * G) 2]‖) ≤ ↑(gF (4 * G) (gI (4 * G) i j k) t) / 100000000 - 10
  --> S : ↑(gF (4 * G) (gI (4 * G) i j k) t) + … + … + … ≤ ↑(gS t G)  ⊢ (long)
  linarith only [S, K0, K 1 (by omega), K 2 (by omega), K 3 (by omega)]
end
end

-- Module Low
section
section
open QM Finset Numerics
lemma pc_z (k l n : ℕ) (h : l < n) : PC k l n = 0 := by
  induction l using Nat.strong_induction_on generalizing n with | _ l ih =>
  --> ih : ∀ m < l, ∀ (n : ℕ), m < n → PC k m n = 0
  have : n ≠ 0 := by omega
  rw [PC]; by_cases c : l = 0
  --> c : l = 0
  --> ⊢ (if l = 0 then if n = 0 then 1 else 0 else ((2 * ↑l - 1) * (tm k * PC k (l - 1) n + th k * if n = 0 then 0 else PC k (l - 1) (n - 1)) - (↑l - 1) * PC k (l - 2) n) / ↑l) = 0
  · simp [c,this]
  --> c : ¬l = 0
  --> ⊢ (if l = 0 then if n = 0 then 1 else 0 else ((2 * ↑l - 1) * (tm k * PC k (l - 1) n + th k * if n = 0 then 0 else PC k (l - 1) (n - 1)) - (↑l - 1) * PC k (l - 2) n) / ↑l) = 0
  · simp [c, ih (l-1) (by omega) n (by omega), ih (l-1) (by omega) (n-1) (by omega), ih (l-2) (by omega) n (by omega)]
lemma pc_sum (k l : ℕ) (s : ℝ) (h : l < 11) : ∑ n ∈ range 13, PC k l n*s^n = Leg l (tm k+th k*s) := by
  induction l using Nat.strong_induction_on with | _ l ih =>
  --> ih : ∀ m < l, m < 11 → ∑ n ∈ range 13, PC k m n * s ^ n = Leg m (tm k + th k * s)
  rcases l with _ | l
  --> ih : ∀ m < 0, m < 11 → ∑ n ∈ range 13, PC k m n * s ^ n = Leg m (tm k + th k * s);  h : 0 < 11
  --> ⊢ ∑ n ∈ range 13, PC k 0 n * s ^ n = Leg 0 (tm k + th k * s)
  · have e (n) : PC k 0 n = if n = 0 then 1 else 0 := by rw [PC]; /-> ⊢ (if 0 = 0 then if n = 0 then 1 else 0 else ((2 * ↑0 - 1) * (tm k * PC k (0 - 1) n + th k * if n = 0 then 0 else PC k (0 - 1) (n - 1)) - (↑0 - 1) * PC k (0 - 2) n) / ↑0) = if n = 0 then 1 else 0 -/ simp
    simp [e, leg0]
  --> ih : ∀ m < l + 1, m < 11 → ∑ n ∈ range 13, PC k m n * s ^ n = Leg m (tm k + th k * s);  h : l + 1 < 11
  --> ⊢ ∑ n ∈ range 13, PC k (l + 1) n * s ^ n = Leg (l + 1) (tm k + th k * s)
  have e (n) : (l+1)*PC k (l+1) n = (2*l+1)*(tm k*PC k l n+th k*(if n = 0 then 0 else PC k l (n-1)))-l*PC k (l-1) n := by
    rw [PC, if_neg (by omega), show l+1-2 = l-1 by omega]; push_cast; field_simp; /-> ⊢ ((↑l + 1) * 2 - 1) * … - (↑l + 1 - 1) * PC k (l - 1) n = (tm k * PC k l n + th k * if n = 0 then 0 else PC k l (n - 1)) * (↑l * 2 + 1) - ↑l * PC k (l - 1) n -/ ring
  apply mul_left_cancel₀ (by positivity : (l+1:ℝ) ≠ 0)
  --> ⊢ (↑l + 1) * ∑ n ∈ range 13, PC k (l + 1) n * s ^ n = (↑l + 1) * Leg (l + 1) (tm k + th k * s)
  rw [leg_rec, ← ih l (by omega) (by omega), ← ih (l-1) (by omega) (by omega), mul_sum]
  --> ⊢ ∑ i ∈ range 13, (↑l + 1) * (PC k (l + 1) i * s ^ i) = (2 * ↑l + 1) * (tm k + th k * s) * ∑ n ∈ range 13, PC k l n * s ^ n - ↑l * ∑ n ∈ range 13, PC k (l - 1) n * s ^ n
  simp only [← mul_assoc, e]
  --> ⊢ ∑ x ∈ range 13, ((2 * ↑l + 1) * (tm k * PC k l x + th k * if x = 0 then 0 else PC k l (x - 1)) - ↑l * PC k (l - 1) x) * s ^ x = …
  simp [sum_range_succ, pc_z k l 12 (by omega)]; ring
structure AngOK : Prop where
  t0 : tt 0 = -1
  t1 : 1 < tt nA
  d : ∀ n < 2048, 0 < dd n
  e : ∀ k < nA, ∀ l < 11, PE k l ≤ PM l
noncomputable def Ker (a : ℕ) (x y : Space) := ∑ l ∈ range (nL a), KL a (cl a x) (cl a y) l*Leg l (inner ℝ (dir (x-ctr a)) (dir (y-ctr a)))
noncomputable def Ws (G : ℕ) (x y : Space) := (1-erf (mu G*‖x-y‖))/‖x-y‖
lemma Ker_symm (a x y) : Ker a x y = Ker a y x := by simp only [Ker, KL, real_inner_comm, mul_comm]
variable {a : ℕ}
lemma AtomOK.ker (G : AtomOK a) (A : AngOK) (m0 : ∀ x, 0 ≤ PP 1 a x) (H : ∀ i < nM a+1, ∀ j < i+1, 0 < KC a i j) {x y} (ne : x ≠ y) :
    Ker a x y ≤ (PP 1 a x+PP 1 a y)/2*Ws (a/4) x y+(ee a (cl a x)+ee a (cl a y)) := by
  wlog le : cl a y ≤ cl a x generalizing x y
  --> this : ∀ {x y : Space}, x ≠ y → cl a y ≤ cl a x → Ker a x y ≤ (PP 1 a x + PP 1 a y) / 2 * Ws (a / 4) x y + (ee a (cl a x) + ee a (cl a y))
  --> le : ¬cl a y ≤ cl a x
  · have := this ne.symm (by omega)
    --> this : Ker a y x ≤ (PP 1 a y + PP 1 a x) / 2 * Ws (a / 4) y x + (ee a (cl a y) + ee a (cl a x))
    rw [Ker_symm, Ws, norm_sub_rev]; rw [Ws] at this; /-> this : Ker a y x ≤ (PP 1 a y + PP 1 a x) / 2 * ((1 - erf (mu (a / 4) * ‖y - x‖)) / ‖y - x‖) + (ee a (cl a y) + ee a (cl a x))  ⊢ Ker a y x ≤ (PP 1 a x + PP 1 a y) / 2 * ((1 - erf (mu (a / 4) * ‖y - x‖)) / ‖y - x‖) + (ee a (cl a x) + ee a (cl a y)) -/ linarith
  --> le : cl a y ≤ cl a x
  have H := H (cl a x) (cell_le _ _) (cl a y) (by omega)
  --> H : 0 < KC a (cl a x) (cl a y)
  have m0 := div_nonneg (add_nonneg (m0 x) (m0 y)) zero_le_two
  --> m0 : 0 ≤ (PP 1 a x + PP 1 a y) / 2
  unfold Ker PP at *
  --> m0✝ : ∀ (x : Space), 0 ≤ prof 1 a (cl a x);  m0 : 0 ≤ (prof 1 a (cl a x) + prof 1 a (cl a y)) / 2
  --> ⊢ ∑ l ∈ range (nL a), KL a (cl a x) (cl a y) l * Leg l (inner ℝ (dir (x - ctr a)) (dir (y - ctr a))) ≤ (prof 1 a (cl a x) + prof 1 a (cl a y)) / 2 * Ws (a / 4) x y + (ee a (cl a x) + ee a (cl a y))
  have tb := abs_le.1 (abs_real_inner_le_norm (dir (x-ctr a)) (dir (y-ctr a)))
  --> tb : -(‖dir (x - ctr a)‖ * ‖dir (y - ctr a)‖) ≤ inner ℝ (dir (x - ctr a)) (dir (y - ctr a)) ∧ inner ℝ (dir (x - ctr a)) (dir (y - ctr a)) ≤ ‖dir (x - ctr a)‖ * ‖dir (y - ctr a)‖
  simp only [dir_norm, mul_one] at tb
  --> tb : -1 ≤ inner ℝ (dir (x - ctr a)) (dir (y - ctr a)) ∧ inner ℝ (dir (x - ctr a)) (dir (y - ctr a)) ≤ 1
  have ds := norm_sub_sq_real (x-ctr a) (y-ctr a)
  --> ds : ‖x - ctr a - (y - ctr a)‖ ^ 2 = ‖x - ctr a‖ ^ 2 - 2 * inner ℝ (x - ctr a) (y - ctr a) + ‖y - ctr a‖ ^ 2
  rw [sub_sub_sub_cancel_right, show inner ℝ (x-ctr a) (y-ctr a) = ‖x-ctr a‖*(‖y-ctr a‖*inner ℝ (dir (x-ctr a)) (dir (y-ctr a))) by rw [← real_inner_smul_right, ← real_inner_smul_left, dir_smul, dir_smul]] at ds
  --> ds : ‖x - y‖ ^ 2 = ‖x - ctr a‖ ^ 2 - 2 * (‖x - ctr a‖ * (‖y - ctr a‖ * inner ℝ (dir (x - ctr a)) (dir (y - ctr a)))) + ‖y - ctr a‖ ^ 2
  generalize inner ℝ (dir (x-ctr a)) (dir (y-ctr a)) = t at *
  --> t : ℝ;  tb : -1 ≤ t ∧ t ≤ 1
  --> ds : ‖x - y‖ ^ 2 = ‖x - ctr a‖ ^ 2 - 2 * (‖x - ctr a‖ * (‖y - ctr a‖ * t)) + ‖y - ctr a‖ ^ 2
  --> ⊢ ∑ l ∈ range (nL a), KL a (cl a x) (cl a y) l * Leg l t ≤ …
  have D (c : cl a x < nM a) : ‖x-y‖^2 ≤ (rr a (cl a x+1)-rr a (cl a y))^2+rr a (cl a x+1)*rr a (cl a y+1)*(2*(1-t)) := by
    have l1 : rr a (cl a x) ≤ _ := G.lo (norm_nonneg _)
    --> l1 : rr a (cl a x) ≤ ‖x - ctr a‖
    have l2 : rr a (cl a y) ≤ _ := G.lo (norm_nonneg _)
    --> l2 : rr a (cl a y) ≤ ‖y - ctr a‖
    have u1 : _ < rr a (cl a x+1) := cell_hi c
    --> u1 : ‖x - ctr a‖ < rr a (cl a x + 1)
    have u2 : _ < rr a (cl a y+1) := cell_hi (le.trans_lt c)
    --> u2 : ‖y - ctr a‖ < rr a (cl a y + 1)
    have p := mul_le_mul_of_nonneg_right (mul_le_mul u1.le u2.le (norm_nonneg _) ((norm_nonneg _).trans u1.le)) (sub_nonneg.2 tb.2)
    --> p : ‖x - ctr a‖ * ‖y - ctr a‖ * (1 - t) ≤ rr a (cl a x + 1) * rr a (cl a y + 1) * (1 - t)
    have : (‖x-ctr a‖-‖y-ctr a‖)^2 ≤ (rr a (cl a x+1)-rr a (cl a y))^2 := sq_le_sq' (by linarith [G.mono le c.le, G.mono (Nat.add_le_add_right le 1) c]) (by linarith)
    linarith
  generalize cl a x = i at *
  --> i : ℕ;  le : cl a y ≤ i;  H : 0 < KC a i (cl a y);  m0 : 0 ≤ (prof 1 a i + prof 1 a (cl a y)) / 2
  --> D : i < nM a → ‖x - y‖ ^ 2 ≤ (rr a (i + 1) - rr a (cl a y)) ^ 2 + rr a (i + 1) * rr a (cl a y + 1) * (2 * (1 - t))
  --> ⊢ ∑ l ∈ range (nL a), KL a i (cl a y) l * Leg l t ≤ (prof 1 a i + prof 1 a (cl a y)) / 2 * Ws (a / 4) x y + (ee a i + ee a (cl a y))
  generalize cl a y = j at *
  --> j : ℕ;  le : j ≤ i;  H : 0 < KC a i j;  m0 : 0 ≤ (prof 1 a i + prof 1 a j) / 2
  --> D : i < nM a → ‖x - y‖ ^ 2 ≤ (rr a (i + 1) - rr a j) ^ 2 + rr a (i + 1) * rr a (j + 1) * (2 * (1 - t))
  --> ⊢ ∑ l ∈ range (nL a), KL a i j l * Leg l t ≤ (prof 1 a i + prof 1 a j) / 2 * Ws (a / 4) x y + (ee a i + ee a j)
  have ex (n) : t < tt n → ∃ k < n, tt k ≤ t ∧ t < tt (k+1) := by
    induction n with
    --> ⊢ t < tt 0 → ∃ k < 0, tt k ≤ t ∧ t < tt (k + 1)
    | zero => intro h; /-> h : t < tt 0 -/ linarith [A.t0, tb.1]
    | succ n ih =>
      --> ih : t < tt n → ∃ k < n, tt k ≤ t ∧ t < tt (k + 1)
      --> ⊢ t < tt (n + 1) → ∃ k < n + 1, tt k ≤ t ∧ t < tt (k + 1)
      intro h
      --> h : t < tt (n + 1)
      rcases lt_or_ge t (tt n) with c | c
      --> c : t < tt n
      · exact (ih c).imp fun k h => ⟨by omega, h.2⟩
      --> c : tt n ≤ t
      · exact ⟨n, by omega, c, h⟩
  obtain ⟨k,hk,k1,k2⟩ := ex _ (tb.2.trans_lt A.t1)
  --> k : ℕ;  hk : k < nA;  k1 : tt k ≤ t;  k2 : t < tt (k + 1)
  obtain ⟨s,hs,rfl⟩ : ∃ s, |s| ≤ 1 ∧ t = tm k+th k*s := by
    have p : 0 < Numerics.th k := by unfold Numerics.th; /-> ⊢ 0 < (tt (k + 1) - tt k) / 2 -/ linarith
    refine ⟨(t-tm k)/th k, ?_, by field_simp; /-> ⊢ t = tm k + (t - tm k) -/ ring⟩
    --> ⊢ |(t - tm k) / th k| ≤ 1
    rw [abs_le, le_div_iff₀ p, div_le_iff₀ p]; unfold tm Numerics.th; /-> ⊢ -1 * ((tt (k + 1) - tt k) / 2) ≤ t - (tt k + tt (k + 1)) / 2 ∧ t - (tt k + tt (k + 1)) / 2 ≤ 1 * ((tt (k + 1) - tt k) / 2) -/ constructor <;> linarith
  --> ⊢ ∑ l ∈ range (nL a), KL a i j l * Leg l (tm k + th k * s) ≤ …
  unfold KC at H
  have H := pos_ite (pos_ite H k hk)
  unfold ends at H
  obtain ⟨H1,H2⟩ := pos_ite H
  have dp := A.d (wix a i j k) (Nat.mod_lt _ (by omega))
  --> dp : 0 < dd (wix a i j k)
  generalize wix a i j k = n at H1 H2 dp
  --> n : ℕ;  dp : 0 < dd n
  have mp : 0 ≤ mu (a/4) := by unfold mu; /-> ⊢ 0 ≤ 1 / √(ww (a / 4) + ww (a / 4)) -/ positivity
  have T : WA (a/4) n ≤ Ws (a/4) x y+WB (a/4) n*‖x-y‖^2 := W_tan mp dp (norm_pos_iff.2 (sub_ne_zero.2 ne))
  have W0 : 0 ≤ Ws (a/4) x y := div_nonneg (sub_nonneg.2 (erf_le1 _)) (norm_nonneg _)
  set m := if i < nM a then (prof 1 a i+prof 1 a j)/2 else 0 with hm
  have mm : 0 ≤ m ∧ m ≤ (prof 1 a i+prof 1 a j)/2 := by rw [hm]; /-> ⊢ (0 ≤ if i < nM a then (prof 1 a i + prof 1 a j) / 2 else 0) ∧ (if i < nM a then (prof 1 a i + prof 1 a j) / 2 else 0) ≤ (prof 1 a i + prof 1 a j) / 2 -/ split_ifs <;> constructor <;> linarith only [m0]
  have T := mul_le_mul_of_nonneg_left T mm.1
  --> T : m * WA (a / 4) n ≤ m * (Ws (a / 4) x y + WB (a / 4) n * ‖x - y‖ ^ 2)
  have D : m*(WB (a/4) n*‖x-y‖^2) ≤ m*(WB (a/4) n*((rr a (i+1)-rr a j)^2+rr a (i+1)*rr a (j+1)*(2*(1-(tm k+th k*s))))) := by
    by_cases c : i < nM a
    --> c : i < nM a
    · exact mul_le_mul_of_nonneg_left (mul_le_mul_of_nonneg_left (D c) (Bf_nn mp dp)) mm.1
    --> c : ¬i < nM a
    · simp [hm,c]
  have S : ∑ l ∈ range (nL a), KL a i j l*Leg l (tm k+th k*s) ≤ (∑ l ∈ range (nL a), KL a i j l*PC k l 0)+s*(∑ l ∈ range (nL a), KL a i j l*PC k l 1)+s^2*(∑ l ∈ range (nL a), KL a i j l*PC k l 2)+∑ l ∈ range (nL a), |KL a i j l| * PM l := by
    simp only [mul_sum, ← sum_add_distrib]; refine sum_le_sum fun l hl => ?_
    --> l : ℕ;  hl : l ∈ range (nL a)
    --> ⊢ … ≤ KL a i j l * PC k l 0 + s * (KL a i j l * PC k l 1) + s ^ 2 * (KL a i j l * PC k l 2) + |KL a i j l| * PM l
    have hl := (mem_range.1 hl).trans_le G.l11
    --> hl : l < 11
    have b : |∑ n ∈ range 10, PC k l (n+3)*s^(n+3)| ≤ PM l := ((abs_sum_le_sum_abs _ _).trans (sum_le_sum fun n _ => by
      --> dp : 0 < dd n✝;  T✝ : WA (a / 4) n✝ ≤ Ws (a / 4) x y + WB (a / 4) n✝ * ‖x - y‖ ^ 2
      --> H1 : m * (rr a (i + 1) * rr a (j + 1)) * WB (a / 4) n✝ * t2 k - … ≤ … + m * (WA (a / 4) n✝ - WB (a / 4) n✝ * (rr a (i + 1) - rr a j) ^ 2) - … - …
      --> H2 : m * (rr a (i + 1) * rr a (j + 1)) * WB (a / 4) n✝ * t2 (k + 1) + … ≤ … + m * (WA (a / 4) n✝ - WB (a / 4) n✝ * (rr a (i + 1) - rr a j) ^ 2) - … - …
      --> T : m * WA (a / 4) n✝ ≤ m * (Ws (a / 4) x y + WB (a / 4) n✝ * ‖x - y‖ ^ 2)
      --> D : m * (WB (a / 4) n✝ * ‖x - y‖ ^ 2) ≤ m * (WB (a / 4) n✝ * …);  x✝ : n ∈ range 10
      --> ⊢ |PC k l (n + 3) * s ^ (n + 3)| ≤ |PC k l (n + 3)|
      rw [abs_mul, abs_pow]; exact mul_le_of_le_one_right (abs_nonneg _) (pow_le_one₀ (abs_nonneg _) hs))).trans (A.e k hk l hl)
    have b := mul_le_mul_of_nonneg_left b (abs_nonneg (KL a i j l))
    --> b : |KL a i j l| * |∑ n ∈ range 10, PC k l (n + 3) * s ^ (n + 3)| ≤ |KL a i j l| * PM l
    rw [← abs_mul] at b
    --> b : |KL a i j l * ∑ n ∈ range 10, PC k l (n + 3) * s ^ (n + 3)| ≤ |KL a i j l| * PM l
    have b := (le_abs_self _).trans b
    --> b : KL a i j l * ∑ n ∈ range 10, PC k l (n + 3) * s ^ (n + 3) ≤ |KL a i j l| * PM l
    rw [← pc_sum k l s hl]
    --> ⊢ KL a i j l * ∑ n ∈ range 13, PC k l n * s ^ n ≤ …
    simp only [sum_range_succ, sum_range_zero, Nat.reduceAdd] at b ⊢
    --> b : KL a i j l * (0 + PC k l 3 * s ^ 3 + PC k l 4 * s ^ 4 + PC k l 5 * s ^ 5 + PC k l 6 * s ^ 6 + PC k l 7 * s ^ 7 + PC k l 8 * s ^ 8 + PC k l 9 * s ^ 9 + PC k l 10 * s ^ 10 + PC k l 11 * s ^ 11 + PC k l 12 * s ^ 12) ≤ |KL a i j l| * PM l
    --> ⊢ KL a i j l * (0 + PC k l 0 * s ^ 0 + PC k l 1 * s ^ 1 + PC k l 2 * s ^ 2 + PC k l 3 * s ^ 3 + PC k l 4 * s ^ 4 + PC k l 5 * s ^ 5 + PC k l 6 * s ^ 6 + PC k l 7 * s ^ 7 + PC k l 8 * s ^ 8 + PC k l 9 * s ^ 9 + PC k l 10 * s ^ 10 + PC k l 11 * s ^ 11 + PC k l 12 * s ^ 12) ≤ …
    linarith only [b]
  simp only [t2, show tt k = tm k-th k by unfold tm Numerics.th; ring, show tt (k+1) = tm k+th k by unfold tm Numerics.th; ring] at H1 H2
  --> H1 : … * (2 * (1 - (tm k - th k))) - ∑ x ∈ range (nL a), KL a i j x * PC k x 1 ≤ ee a i + ee a j - ∑ x ∈ range (nL a), |KL a i j x| * PM x + … - ∑ x ∈ range (nL a), KL a i j x * PC k x 0 - max 0 (∑ x ∈ range (nL a), KL a i j x * PC k x 2)
  --> H2 : … * (2 * (1 - (tm k + th k))) + ∑ x ∈ range (nL a), KL a i j x * PC k x 1 ≤ ee a i + ee a j - ∑ x ∈ range (nL a), |KL a i j x| * PM x + … - ∑ x ∈ range (nL a), KL a i j x * PC k x 0 - max 0 (∑ x ∈ range (nL a), KL a i j x * PC k x 2)
  have q (c : ℝ) : s^2*c ≤ max 0 c := (mul_le_mul_of_nonneg_left (le_max_right 0 c) (sq_nonneg s)).trans (mul_le_of_le_one_left (le_max_left _ _) ((sq_le_one_iff_abs_le_one _).2 hs))
  have s1 : 0 ≤ 1-s := by linarith [(abs_le.1 hs).2]
  have s2 : 0 ≤ 1+s := by linarith [(abs_le.1 hs).1]
  linarith only [S,T,D, mul_le_mul_of_nonneg_right mm.2 W0, q (∑ l ∈ range (nL a), KL a i j l*PC k l 2), mul_le_mul_of_nonneg_left H1 s1, mul_le_mul_of_nonneg_left H2 s2]
lemma sum_tri (F : Fin 21 → Fin 21 → ℝ) (h : ∀ i j, F i j = F j i) : ∑ i, ∑ j, F i j = 2*(∑ i, ∑ j ∈ Iio i, F i j)+∑ i, F i i := by
  have e (i j) : F i j = (if j < i then F i j else 0)+(if i < j then F j i else 0)+if i = j then F i j else 0 := by
    have := h i j
    --> this : F i j = F j i
    split_ifs <;> first | omega | linarith
  rw [sum_congr rfl fun i _ => sum_congr rfl fun j _ => e i j]
  --> ⊢ ∑ i, ∑ j, (((if j < i then F i j else 0) + if i < j then F j i else 0) + if i = j then F i j else 0) = …
  simp only [sum_add_distrib]
  --> ⊢ (((∑ x, ∑ x_1, if x_1 < x then F x x_1 else 0) + ∑ x, ∑ x_1, if x < x_1 then F x_1 x else 0) + ∑ x, ∑ x_1, if x = x_1 then F x x_1 else 0) = …
  rw [sum_comm (f := fun i j => if i < j then F j i else 0)]
  --> ⊢ ((… + ∑ y, ∑ x, if x < y then F y x else 0) + …) = …
  simp only [Finset.sum_ite_eq, mem_univ, if_true]
  --> ⊢ (… + ∑ x, ∑ x_1, if x_1 < x then F x x_1 else 0) + ∑ x, F x x = 2 * ∑ i, ∑ j < i, F i j + ∑ x, F x x
  simp only [← sum_filter, filter_gt_eq_Iio]; /-> ⊢ ∑ x, ∑ x_1 < x, F x x_1 + ∑ x, ∑ x_1 < x, F x x_1 + ∑ x, F x x = 2 * ∑ x, ∑ x_1 < x, F x x_1 + ∑ x, F x x -/ ring
lemma AtomOK.ww (G : AtomOK a) (x : Config 21) : WW a x = ∑ i, (A0 a (cl a (x i))-Z0 a (cl a (x i))/‖x i-ctr a‖+PP 2 a (x i))+∑ i, ∑ j ∈ Iio i, (Ker a (x i) (x j)-(ee a (cl a (x i))+ee a (cl a (x j)))) := by
  have k (x y) : Ker a x y = ∑ k ∈ range (nK a), ∑ p ∈ LM (nL a), BB a (gg a k p.1) p.1 p.2 x*BB a (gg a k p.1) p.1 p.2 y := by
    refine (addLM (G.l11.trans (by omega)) (fun l => ∑ k ∈ range (nK a), gg a k l (cl a x)*gg a k l (cl a y)) (dir_norm _) (dir_norm _)).symm.trans ?_
    --> ⊢ ∑ p ∈ LM (nL a), solidHarmonic p.fst p.snd (dir (x - ctr a)) * ((∑ k ∈ range (nK a), gg a k p.fst (cl a x) * gg a k p.fst (cl a y)) * solidHarmonic p.fst p.snd (dir (y - ctr a))) = …
    rw [sum_comm]; simp only [sum_mul, mul_sum, BB]
    --> ⊢ ∑ x_1 ∈ LM (nL a), ∑ i ∈ range (nK a), solidHarmonic x_1.fst x_1.snd (dir (x - ctr a)) * (gg a i x_1.fst (cl a x) * gg a i x_1.fst (cl a y) * solidHarmonic x_1.fst x_1.snd (dir (y - ctr a))) = ∑ y_1 ∈ LM (nL a), ∑ x_1 ∈ range (nK a), gg a x_1 y_1.fst (cl a x) * solidHarmonic y_1.fst y_1.snd (dir (x - ctr a)) * (gg a x_1 y_1.fst (cl a y) * solidHarmonic y_1.fst y_1.snd (dir (y - ctr a)))
    exact sum_congr rfl fun _ _ => sum_congr rfl fun _ _ => by ring
  have s : ∑ k ∈ range (nK a), SQ a k x = ∑ i, ∑ j, Ker a (x i) (x j) := by
    simp only [k, SQ, sum_mul_sum, sum_comm (s := LM (nL a)) (t := (univ : Finset (Fin 21))), sum_comm (s := range (nK a)) (t := (univ : Finset (Fin 21)))]
  have d (x) : ∑ l ∈ range (nL a), KL a (cl a x) (cl a x) l = Ker a x x := by simp [Ker, dir_norm, leg_one]
  have e := sum_tri (fun i j => ee a (cl a (x i))+ee a (cl a (x j))) fun _ _ => add_comm _ _
  --> e : ∑ i, ∑ j, (ee a (cl a (x i)) + ee a (cl a (x j))) = 2 * ∑ i, ∑ j < i, (ee a (cl a (x i)) + ee a (cl a (x j))) + ∑ i, (ee a (cl a (x i)) + ee a (cl a (x i)))
  rw [WW, ← mul_sum, s, sum_tri _ fun _ _ => Ker_symm _ _ _]
  --> ⊢ ∑ i, VV a (x i) + 1 / 2 * (2 * ∑ i, ∑ j < i, Ker a (x i) (x j) + ∑ i, Ker a (x i) (x i)) = …
  simp only [VV, A1, d, PP, sum_add_distrib, sum_sub_distrib, ← sum_div, sum_const, card_univ, Fintype.card_fin, nsmul_eq_mul, ← mul_sum] at e ⊢
  --> e : ↑21 * ∑ x_1, ee a (cl a (x x_1)) + ↑21 * ∑ x_1, ee a (cl a (x x_1)) = 2 * (∑ x_1, ↑(#(Iio x_1)) * ee a (cl a (x x_1)) + ∑ x_1, ∑ x_2 < x_1, ee a (cl a (x x_2))) + (∑ x_1, ee a (cl a (x x_1)) + ∑ x_1, ee a (cl a (x x_1)))
  --> ⊢ ∑ x_1, A0 a (cl a (x x_1)) + ∑ x_1, prof 2 a (cl a (x x_1)) - 20 * ∑ i, ee a (cl a (x i)) - (∑ i, Ker a (x i) (x i)) / 2 - ∑ x_1, Z0 a (cl a (x x_1)) / ‖x x_1 - ctr a‖ + … = ∑ x_1, A0 a (cl a (x x_1)) - ∑ x_1, Z0 a (cl a (x x_1)) / ‖x x_1 - ctr a‖ + ∑ x_1, prof 2 a (cl a (x x_1)) + (∑ x_1, ∑ x_2 < x_1, Ker a (x x_1) (x x_2) - (∑ x_1, ↑(#(Iio x_1)) * ee a (cl a (x x_1)) + ∑ x_1, ∑ i < x_1, ee a (cl a (x i))))
  push_cast at e
  --> e : 21 * ∑ x_1, ee a (cl a (x x_1)) + 21 * ∑ x_1, ee a (cl a (x x_1)) = …
  linarith
noncomputable def nucs (G : ℕ) := nucleiOf 4 (fun b => ZZ (4*G+b)) fun b => XX (4*G+b)
lemma nucs_rep (G) : nuclearRepulsion (nucs G) = nuc G := nuclearRepulsion_nucleiOf
set_option maxHeartbeats 1000000 in
theorem lowerB (h : N.Facts) (hs : gh < 0.1) (f0 : ∀ a < 8, ∀ l < nL a, ∀ k < nF a l, fil a k l (nM a) = 0) {G} (hG : G < 2) : low G ≤ (molecule 21 11 (nucs G)).groundEnergy := by
  obtain ⟨h1,h2,h3,h4,h5,h6,h7,h8,h9,h10,h11,h12,h13,h14,-⟩ := h
  --> h1 : ∀ a < 8, rr a 0 = 0 ∧ 0 < nM a ∧ 2 ≤ nL a ∧ nL a ≤ 11 ∧ 0 ≤ A1 a 0 ∧ 0 ≤ A1 a (nM a) ∧ Z0 a (nM a) ≤ A1 a (nM a) * rr a (nM a) ∧ rr a 1 ≤ 5e-9 ∧ ZZ a ≤ 13
  --> h2 : ∀ a < 8, ∀ i < nM a, rr a i < rr a (i + 1) ∧ 0 < the a i ∧ the a i ≤ 1
  --> h3 : ∀ a < 8, ∀ i < nM a + 1, 0 ≤ prof 0 a i ∧ 0 ≤ prof 1 a i
  --> h4 : ∀ a < 8, ∀ k < nK a, 0 < nf a k ∧ 0 < nu a k ∧ 0 < tau a k ∧ tau a k ≤ 2 ∧ 0 ≤ lam a k ∧ lam a k ≤ 1
  --> h5 : ∀ a < 8, ∀ l < nL a + 1, ∀ i < nM a, (i = 0 ∨ 0 ≤ kk a l i) ∧ 0 ≤ ka a l i ∧ 0 ≤ kb a l i
  --> h6 : ∀ a < 8, ∀ j < 8, 0 < ww (a / 4) ∧ 0 < vv j ∧ 0 ≤ qq a j
  --> h7 : 0 < nA ∧ tt 0 = -1 ∧ 1 < tt nA ∧ (∀ n < 2048, 0 < dd n) ∧ ∀ k < nA, ∀ l < 11, PE k l ≤ PM l
  --> h8 : ∀ a < 8, psd (nM a) fun i j => tri a (nL a) i j
  --> h9 : ∀ G < 2, ∀ b < 4, ∀ l < nL (4 * G + b), psd (nM (4 * G + b)) fun i j => tri (4 * G + b) l i j + ∑ k ∈ range (if l < 2 then nK (4 * G + b) else 0), tF (4 * G + b) l i k * tG (4 * G + b) l j k - ∑ k ∈ range (nK (4 * G + b)), tU (4 * G + b) l i k * tV (4 * G + b) l j k + ∑ k ∈ range (nF (4 * G + b) l), tH (4 * G + b) l i k * tH (4 * G + b) l j k
  --> h10 : ∀ G < 2, ∀ b < 4, ∀ i < nM (4 * G + b) + 1, ∀ j < i + 1, 0 < KC (4 * G + b) i j
  --> h11 : 0 < gh ∧ ∀ G < 2, ∀ b < 4, ∀ k < 3, gO G k + 8.1 ≤ XX (4 * G + b) k ∧ XX (4 * G + b) k + 8.1 ≤ gO G k + ↑(gn G k) * gh ∧ ∀ i < gn G k + 1, ↑(gD (4 * G + b) k i) ≤ 400 * (gO G k + ↑i * gh - XX (4 * G + b) k) ^ 2 ∧ 400 * (gO G k + ↑i * gh - XX (4 * G + b) k) ^ 2 ≤ ↑(gD (4 * G + b) k i) + 1
  --> h12 : ∀ n < 25601, ∀ a < 8, ∀ i < nM a + 1, i < nM a ∧ rr a (i + 1) < dlo n ∨ n < 25600 ∧ dhi n < rr a i ∨ ∀ t < 3, prof t a i ≤ ↑(gF a n t) / 100000000 - 10
  --> h13 : ∀ G < 2, ∀ i < gn G 0 + 1, ∀ j < gn G 1 + 1, ∀ k < gn G 2 + 1, 0 < g3 G (gI (4 * G + 0) i j k) (gI (4 * G + 1) i j k) (gI (4 * G + 2) i j k) (gI (4 * G + 3) i j k)
  --> h14 : ∀ G < 2, tp 0 G ≤ 0.9999968 ∧ tp 1 G ≤ 1
  have lt {b} (hb : b ∈ range 4) : 4*G+b < 8 := by simp at hb; /-> hb : b < 4 -/ omega
  have dv {b} (hb : b ∈ range 4) : (4*G+b)/4 = G := by simp at hb; omega
  have A {b} (hb : b ∈ range 4) : AtomOK (4*G+b) := by
    have l := lt hb
    --> l : 4 * G + b < 8
    obtain ⟨a1,a2,a3,a4,a5,a6,a7,-⟩ := h1 _ l
    --> a1 : rr (4 * G + b) 0 = 0;  a2 : 0 < nM (4 * G + b);  a3 : 2 ≤ nL (4 * G + b)
    --> a4 : nL (4 * G + b) ≤ 11;  a5 : 0 ≤ A1 (4 * G + b) 0;  a6 : 0 ≤ A1 (4 * G + b) (nM (4 * G + b))
    --> a7 : Z0 (4 * G + b) (nM (4 * G + b)) ≤ A1 (4 * G + b) (nM (4 * G + b)) * rr (4 * G + b) (nM (4 * G + b))
    exact ⟨⟨⟨a1,a2,fun i h => (h2 _ l i h).1⟩,a5,a6,a7,fun i h => (h2 _ l i h).2,fun i h => (h3 _ l i h).1,h5 _ l⟩,a3,a4,h4 _ l,f0 _ l,h8 _ l,h9 G hG b (mem_range.1 hb)⟩
  have P (t) (ht : t < 3) (x) : ∑ b ∈ range 4, PP t (4*G+b) x ≤ tp t G := partition3 hG (fun b h => (A (mem_range.2 h)).toGrid) h11.1 hs (h11.2 G hG) h12 (h13 G hG) x ht
  let Ha (x : Config 21) : ℝ := ∑ i, ∑ b ∈ range 4, 1/10^7*(1/‖x i-ctr (4*G+b)‖^2)
  have pt : ∀ᵐ x : Config 21, con G+∑ b ∈ range 4, WW (4*G+b) x ≤ (molecule 21 11 (nucs G)).potential x+Ha x := by
    filter_upwards [ae_distinct, ae_all_iff.2 fun a => ae_all_iff.2 fun i : Fin 21 => ae_particle (volume.ae_ne (ctr a)) i] with x dx nx
    --> x : Config 21;  dx : ∀ (i j : Fin 21), i ≠ j → x i ≠ x j
    --> nx : ∀ (i : ℕ) (i_1 : Fin 21), x i_1 ≠ ctr i
    have w0 : 0 < ww G := by simpa using (h6 (4*G) (by omega) 0 (by omega)).1
    have O := onsager_clouds x (w := fun _ => ww G) (fun _ => w0) (range 4 ×ˢ range 8) (fun p => qq (4*G+p.1) p.2) (fun p => ctr (4*G+p.1)) (v := fun p => vv p.2) (fun p h => (h6 0 (by omega) _ (mem_range.1 (mem_product.1 h).2)).2.1)
    --> O : ∑ i, (∑ a ∈ range 4 ×ˢ range 8, qq (4 * G + a.1) a.2 * softCoulomb (1 / √(ww G + vv a.2)) ‖x i - ctr (4 * G + a.1)‖ - 1 / √(2 * Real.pi * ww G)) - (∑ a ∈ range 4 ×ˢ range 8, ∑ b ∈ range 4 ×ˢ range 8, qq (4 * G + a.1) a.2 * softCoulomb (1 / √(vv a.2 + vv b.2)) ‖ctr (4 * G + a.1) - ctr (4 * G + b.1)‖ * qq (4 * G + b.1) b.2) / 2 ≤ ∑ i, ∑ j < i, softCoulomb (1 / √(ww G + ww G)) ‖x i - x j‖
    have so (m a b) : softCoulomb m ‖ctr a-ctr b‖ = sof m (∑ k ∈ range 3, (XX a k-XX b k)^2) := by
      simp [softCoulomb_eq_boys, sof, ctr, EuclideanSpace.real_norm_sq_eq, Fin.sum_univ_three, sum_range_succ]
    simp only [sum_product, so] at O
    --> O : ∑ x_1, (∑ x_2 ∈ range 4, ∑ x_3 ∈ range 8, qq (4 * G + x_2) x_3 * softCoulomb (1 / √(ww G + vv x_3)) ‖x x_1 - ctr (4 * G + x_2)‖ - 1 / √(2 * Real.pi * ww G)) - (∑ x ∈ range 4, ∑ x_1 ∈ range 8, ∑ x_2 ∈ range 4, ∑ x_3 ∈ range 8, qq (4 * G + x) x_1 * sof (1 / √(vv x_1 + vv x_3)) (∑ x_4 ∈ range 3, (XX (4 * G + x) x_4 - XX (4 * G + x_2) x_4) ^ 2) * qq (4 * G + x_2) x_3) / 2 ≤ …
    change _-refE G/2 ≤ ∑ i, ∑ j ∈ Iio i, softCoulomb (mu G) ‖x i-x j‖ at O
    --> O : … - refE G / 2 ≤ ∑ i, ∑ j < i, softCoulomb (mu G) ‖x i - x j‖
    have one (i) : ∑ b ∈ range 4, (A0 (4*G+b) (cl (4*G+b) (x i))-Z0 (4*G+b) (cl (4*G+b) (x i))/‖x i-ctr (4*G+b)‖+PP 2 (4*G+b) (x i)) ≤ ∑ b ∈ range 4, (∑ j ∈ range 8, qq (4*G+b) j*softCoulomb (1/√(ww G+vv j)) ‖x i-ctr (4*G+b)‖-ZZ (4*G+b)/‖x i-ctr (4*G+b)‖+1/10^7*(1/‖x i-ctr (4*G+b)‖^2))+tp 2 G := by
      rw [sum_add_distrib]; refine add_le_add (sum_le_sum fun b hb => ?_) (P 2 (by omega) _)
      --> b : ℕ;  hb : b ∈ range 4
      --> ⊢ A0 (4 * G + b) (cl (4 * G + b) (x i)) - Z0 (4 * G + b) (cl (4 * G + b) (x i)) / ‖x i - ctr (4 * G + b)‖ ≤ ∑ j ∈ range 8, qq (4 * G + b) j * softCoulomb (1 / √(ww G + vv j)) ‖x i - ctr (4 * G + b)‖ - ZZ (4 * G + b) / ‖x i - ctr (4 * G + b)‖ + 1 / 10 ^ 7 * (1 / ‖x i - ctr (4 * G + b)‖ ^ 2)
      obtain ⟨-,-,-,-,-,-,-,r,z⟩ := h1 _ (lt hb)
      --> r : rr (4 * G + b) 1 ≤ 5e-9;  z : ZZ (4 * G + b) ≤ 13
      simpa only [mus, dv hb, cl] using (A hb).screen (fun j h => (h6 _ (lt hb) j h).2.2) r z (norm_pos_iff.2 (sub_ne_zero.2 (nx (4*G+b) i)))
    have two (i j) (h : j ∈ Iio i) : ∑ b ∈ range 4, (Ker (4*G+b) (x i) (x j)-(ee (4*G+b) (cl (4*G+b) (x i))+ee (4*G+b) (cl (4*G+b) (x j)))) ≤ 1/‖x i-x j‖-softCoulomb (mu G) ‖x i-x j‖ := by
      have ne := dx i j (mem_Iio.1 h).ne'
      --> ne : x i ≠ x j
      rw [softCoulomb_eq_erf _ (norm_ne_zero_iff.2 (sub_ne_zero.2 ne)), ← sub_div]
      --> ⊢ … ≤ (1 - erf (mu G * ‖x i - x j‖)) / ‖x i - x j‖
      refine (sum_le_sum (g := fun b => (PP 1 (4*G+b) (x i)+PP 1 (4*G+b) (x j))/2*Ws G (x i) (x j)) fun b hb => ?_).trans ?_
      --> b : ℕ;  hb : b ∈ range 4
      --> ⊢ Ker (4 * G + b) (x i) (x j) - … ≤ (PP 1 (4 * G + b) (x i) + PP 1 (4 * G + b) (x j)) / 2 * Ws G (x i) (x j)
      · have := (A hb).ker ⟨h7.2.1,h7.2.2.1,h7.2.2.2.1,h7.2.2.2.2⟩ (fun x => (h3 _ (lt hb) _ (cell_le _ _)).2) (h10 G hG b (mem_range.1 hb)) ne
        --> this : Ker (4 * G + b) (x i) (x j) ≤ (PP 1 (4 * G + b) (x i) + PP 1 (4 * G + b) (x j)) / 2 * Ws ((4 * G + b) / 4) (x i) (x j) + (ee (4 * G + b) (cl (4 * G + b) (x i)) + ee (4 * G + b) (cl (4 * G + b) (x j)))
        rw [dv hb] at this; /-> this : Ker (4 * G + b) (x i) (x j) ≤ … * Ws G (x i) (x j) + … -/ linarith only [this]
      --> ⊢ ∑ i_1 ∈ range 4, (PP 1 (4 * G + i_1) (x i) + PP 1 (4 * G + i_1) (x j)) / 2 * Ws G (x i) (x j) ≤ …
      rw [← sum_mul, ← sum_div, sum_add_distrib]
      --> ⊢ (∑ x_1 ∈ range 4, PP 1 (4 * G + x_1) (x i) + ∑ x_1 ∈ range 4, PP 1 (4 * G + x_1) (x j)) / 2 * Ws G (x i) (x j) ≤ …
      exact mul_le_of_le_one_left (div_nonneg (sub_nonneg.2 (erf_le1 _)) (norm_nonneg _)) (by linarith only [P 1 (by omega) (x i), P 1 (by omega) (x j), (h14 G hG).2])
    have S1 := sum_le_sum fun i (_ : i ∈ univ) => one i
    --> S1 : ∑ i, ∑ b ∈ range 4, (A0 (4 * G + b) (cl (4 * G + b) (x i)) - Z0 (4 * G + b) (cl (4 * G + b) (x i)) / ‖x i - ctr (4 * G + b)‖ + PP 2 (4 * G + b) (x i)) ≤ ∑ i, (∑ b ∈ range 4, (∑ j ∈ range 8, qq (4 * G + b) j * softCoulomb (1 / √(ww G + vv j)) ‖x i - ctr (4 * G + b)‖ - ZZ (4 * G + b) / ‖x i - ctr (4 * G + b)‖ + 1 / 10 ^ 7 * (1 / ‖x i - ctr (4 * G + b)‖ ^ 2)) + tp 2 G)
    have S2 := sum_le_sum fun i (_ : i ∈ univ) => sum_le_sum (two i)
    --> S2 : ∑ i, ∑ i_1 < i, ∑ b ∈ range 4, (Ker (4 * G + b) (x i) (x i_1) - (ee (4 * G + b) (cl (4 * G + b) (x i)) + ee (4 * G + b) (cl (4 * G + b) (x i_1)))) ≤ ∑ i, ∑ i_1 < i, (1 / ‖x i - x i_1‖ - softCoulomb (mu G) ‖x i - x i_1‖)
    rw [sum_congr rfl fun b hb => (A hb).ww x, sum_add_distrib]
    --> ⊢ con G + (∑ x_1 ∈ range 4, ∑ i, (A0 (4 * G + x_1) (cl (4 * G + x_1) (x i)) - Z0 (4 * G + x_1) (cl (4 * G + x_1) (x i)) / ‖x i - ctr (4 * G + x_1)‖ + PP 2 (4 * G + x_1) (x i)) + ∑ x_1 ∈ range 4, ∑ i, ∑ j < i, (Ker (4 * G + x_1) (x i) (x j) - (ee (4 * G + x_1) (cl (4 * G + x_1) (x i)) + ee (4 * G + x_1) (cl (4 * G + x_1) (x j))))) ≤ …
    simp only [sum_comm (γ := ℕ) (α := Fin 21) (s := range 4)]
    --> ⊢ con G + (∑ y, ∑ x_1 ∈ range 4, (A0 (4 * G + x_1) (cl (4 * G + x_1) (x y)) - Z0 (4 * G + x_1) (cl (4 * G + x_1) (x y)) / ‖x y - ctr (4 * G + x_1)‖ + PP 2 (4 * G + x_1) (x y)) + ∑ x_1, ∑ y < x_1, ∑ x_2 ∈ range 4, (Ker (4 * G + x_2) (x x_1) (x y) - (ee (4 * G + x_2) (cl (4 * G + x_2) (x x_1)) + ee (4 * G + x_2) (cl (4 * G + x_2) (x y))))) ≤ …
    simp only [molecule, nucs_rep]
    --> ⊢ … ≤ coulomb (nucs G) x + nuc G + Ha x
    simp only [coulomb, nucs, sum_nucleiOf, ← ctr.eq_1, Ha, con, sum_add_distrib, sum_sub_distrib, sum_const, card_univ, Fintype.card_fin, nsmul_eq_mul, Nat.cast_ofNat] at S1 S2 O ⊢
    --> S2 : ∑ x_1, ∑ x_2 < x_1, ∑ x_3 ∈ range 4, Ker (4 * G + x_3) (x x_1) (x x_2) - (∑ x_1, ↑(#(Iio x_1)) * ∑ x_2 ∈ range 4, ee (4 * G + x_2) (cl (4 * G + x_2) (x x_1)) + ∑ x_1, ∑ x_2 < x_1, ∑ x_3 ∈ range 4, ee (4 * G + x_3) (cl (4 * G + x_3) (x x_2))) ≤ ∑ x_1, ∑ x_2 < x_1, 1 / ‖x x_1 - x x_2‖ - ∑ x_1, ∑ x_2 < x_1, softCoulomb (mu G) ‖x x_1 - x x_2‖
    --> O : ∑ x_1, … - 21 * (1 / √(2 * Real.pi * ww G)) - refE G / 2 ≤ …  ⊢ (long)
    linarith only [S1,S2,O]
  clear h1 h2 h3 h4 h5 h6 h7 h8 h9 h10 h11 h12 h13
  have R := regular_molecule 21 11 (nucs G)
  --> R : Regular (molecule 21 11 (nucs G))
  refine R.le_groundEnergy_iff_states.2 fun ψ ⟨s,c,hP,n⟩ => ?_
  --> ψ : (Fin 21 → Space) → ℝ;  x✝ : (molecule 21 11 (nucs G)).IsState ψ;  s : ContDiff ℝ (↑⊤) ψ
  --> c : HasCompactSupport ψ;  hP : (molecule 21 11 (nucs G)).Allowed ψ
  --> n : ∫ (x : Fin 21 → Space), ψ x ^ 2 = 1  ⊢ low G ≤ (molecule 21 11 (nucs G)).energy ψ
  have T : Test ψ := ⟨s,c⟩
  have I {W : Config 21 → ℝ} (h : Weight W) : Integrable fun x => W x*ψ x^2 := by fun_prop
  have wH : Weight Ha := by fun_prop
  have wS := Weight.sum (range 4) fun b _ => wWW (4*G+b)
  --> wS : Weight fun x => ∑ i ∈ range 4, WW (4 * G + i) x
  have Q := integral_mono_ae (I ((Weight.const (con G)).add wS)) (I (R.weight.add wH)) (pt.mono fun x h => mul_le_mul_of_nonneg_right h (sq_nonneg (ψ x)))
  --> Q : ∫ (x : Config 21), (con G + ∑ i ∈ range 4, WW (4 * G + i) x) * ψ x ^ 2 ≤ ∫ (x : Config 21), ((molecule 21 11 (nucs G)).potential x + Ha x) * ψ x ^ 2
  simp only [add_mul] at Q
  --> Q : ∫ (x : Config 21), con G * ψ x ^ 2 + (∑ i ∈ range 4, WW (4 * G + i) x) * ψ x ^ 2 ≤ ∫ (x : Config 21), … * ψ x ^ 2 + Ha x * ψ x ^ 2
  rw [integral_add (I (.const _)) (I wS), integral_add (I R.weight) (I wH), integral_const_mul, n] at Q
  --> Q : con G * 1 + ∫ (a : Config 21), (∑ i ∈ range 4, WW (4 * G + i) a) * ψ a ^ 2 ≤ (∫ (a : Config 21), (molecule 21 11 (nucs G)).potential a * ψ a ^ 2) + ∫ (a : Config 21), Ha a * ψ a ^ 2
  simp only [sum_mul] at Q
  --> Q : con G * 1 + ∫ (a : Config 21), ∑ i ∈ range 4, WW (4 * G + i) a * ψ a ^ 2 ≤ …
  rw [integral_finsetSum _ fun b _ => I (wWW _)] at Q
  --> Q : con G * 1 + ∑ i ∈ range 4, ∫ (a : Config 21), WW (4 * G + i) a * ψ a ^ 2 ≤ …
  have M := sum_le_sum fun b (hb : b ∈ range 4) => (A hb).many hP T n
  --> M : ∑ i ∈ range 4, -cost (4 * G + i) ≤ ∑ i ∈ range 4, ((∑ i_1, ∫ (x : Config 21), PP 0 (4 * G + i) (x i_1) * gradSqOf i_1 ψ x) / 2 + ∫ (x : Config 21), WW (4 * G + i) x * ψ x ^ 2)
  rw [sum_neg_distrib, sum_add_distrib, ← sum_div, sum_comm] at M
  --> M : -∑ x ∈ range 4, cost (4 * G + x) ≤ (∑ y, ∑ x ∈ range 4, ∫ (x_1 : Config 21), PP 0 (4 * G + x) (x_1 y) * gradSqOf y ψ x_1) / 2 + ∑ x ∈ range 4, ∫ (x_1 : Config 21), WW (4 * G + x) x_1 * ψ x_1 ^ 2
  have K (i) : ∑ b ∈ range 4, ∫ x, PP 0 (4*G+b) (x i)*gradSqOf i ψ x ≤ 0.9999968*∫ x, gradSqOf i ψ x := by
    have r := Rapid.gradSqOf T.trial i
    --> r : Rapid (gradSqOf i ψ)
    have J (b) (_ : b ∈ range 4) := (r.slow_mul ((bdP 0 (4*G+b)).slowi i)).integrable
    --> J : ∀ b ∈ range 4, Integrable (fun x => PP 0 (4 * G + b) (x i) * gradSqOf i ψ x) volume
    rw [← integral_finsetSum _ J, ← integral_const_mul]
    --> ⊢ ∫ (a : Config 21), ∑ i_1 ∈ range 4, PP 0 (4 * G + i_1) (a i) * gradSqOf i ψ a ≤ ∫ (a : Config 21), 0.9999968 * gradSqOf i ψ a
    refine integral_mono (integrable_finsetSum _ J) (r.const_mul _).integrable fun x => ?_
    --> x : Config 21
    --> ⊢ ∑ i_1 ∈ range 4, PP 0 (4 * G + i_1) (x i) * gradSqOf i ψ x ≤ 0.9999968 * gradSqOf i ψ x
    simp only [← sum_mul]
    --> ⊢ (∑ i_1 ∈ range 4, PP 0 (4 * G + i_1) (x i)) * gradSqOf i ψ x ≤ 0.9999968 * gradSqOf i ψ x
    exact mul_le_mul_of_nonneg_right ((P 0 (by omega) _).trans (h14 G hG).1) (by unfold gradSqOf; /-> ⊢ 0 ≤ ∑ k, pd (unitOf i k) ψ x ^ 2 -/ positivity)
  have K := sum_le_sum fun i (_ : i ∈ univ) => K i
  --> K : ∑ i, … ≤ ∑ i, …
  have Hd : ∫ x, Ha x*ψ x^2 ≤ ∑ i, ∑ b ∈ range 4, 1/10^7*(4*∫ x, gradSqOf i ψ x) := by
    simp only [Ha, sum_mul]
    --> ⊢ ∫ (x : Config 21), ∑ x_1, ∑ i ∈ range 4, 1 / 10 ^ 7 * (1 / ‖x x_1 - ctr (4 * G + i)‖ ^ 2) * ψ x ^ 2 ≤ …
    rw [integral_finsetSum _ fun _ _ => by fun_prop]; refine sum_le_sum fun i _ => ?_
    --> i : Fin 21;  x✝ : i ∈ univ
    --> ⊢ ∫ (a : Config 21), ∑ i_1 ∈ range 4, 1 / 10 ^ 7 * (1 / ‖a i - ctr (4 * G + i_1)‖ ^ 2) * ψ a ^ 2 ≤ …
    rw [integral_finsetSum _ fun _ _ => by fun_prop]; refine sum_le_sum fun b _ => ?_
    --> b : ℕ;  x✝ : b ∈ range 4
    --> ⊢ ∫ (a : Config 21), 1 / 10 ^ 7 * (1 / ‖a i - ctr (4 * G + b)‖ ^ 2) * ψ a ^ 2 ≤ …
    simp only [mul_assoc, integral_const_mul]
    --> ⊢ 1 / 10 ^ 7 * ∫ (a : Config 21), 1 / ‖a i - ctr (4 * G + b)‖ ^ 2 * ψ a ^ 2 ≤ …
    linarith only [hardy_nucleus T i (ctr (4*G+b))]
  simp only [sum_const, card_range, nsmul_eq_mul, ← mul_sum, Nat.cast_ofNat] at K Hd
  --> K : … ≤ 0.9999968 * ∑ i, ∫ (x : Config 21), gradSqOf i ψ x
  --> Hd : ∫ (x : Config 21), Ha x * ψ x ^ 2 ≤ 4 * (1 / 10 ^ 7 * (4 * ∑ i, ∫ (x : Config 21), gradSqOf i ψ x))
  rw [energy_eq R.weight T.trial]
  --> ⊢ low G ≤ ∑ i, (∫ (x : Config 21), gradSqOf i ψ x) / (2 * (molecule 21 11 (nucs G)).mass i) + ∫ (x : Fin 21 → Space), (molecule 21 11 (nucs G)).potential x * ψ x ^ 2
  simp only [show ∀ i, (molecule 21 11 (nucs G)).mass i = 1 from fun _ => rfl, ← sum_div, low]
  --> ⊢ con G - ∑ b ∈ range 4, cost (4 * G + b) ≤ (∑ i, ∫ (x : Config 21), gradSqOf i ψ x) / (2 * 1) + …
  linarith only [K,Hd,M,Q]
end
end

-- Module Up
def Up.Facts : Prop :=
  (∀ «G» : ℕ, «G» < (2 : ℕ) → (∀ «p» : ℕ, «p» < (Numerics.«hn») → ((0 : ℝ) < (Numerics.«he» «G» «p»)))) ∧
  (∀ «p» : ℕ, «p» < (Numerics.«hn») → (∀ «q» : ℕ, «q» < (Numerics.«hn») → (((Numerics.«pa» (Numerics.«pix» «p» «q»)) = (max «p» «q»)) ∧ ((Numerics.«pb» (Numerics.«pix» «p» «q»)) = (min «p» «q»))))) ∧
  (∀ «G» : ℕ, «G» < (2 : ℕ) → (∀ «s» : ℕ, «s» < (2 : ℕ) → (∀ «i» : ℕ, «i» < (11 : ℕ) → ((0 : ℝ) < (Numerics.«uW» «G» «s» «i» «i»))))) ∧
  True
section
section
open QM Finset Numerics
lemma b0_eq (x) : b0 x = boys 0 x := by
  unfold b0; split_ifs with h
  --> h : x < 1e-6  ⊢ boys 0 x = boys 0 x
  · rfl
  --> h : ¬x < 1e-6  ⊢ √Real.pi / 2 * erf √x / √x = boys 0 x
  have p : 0 < x := by linarith
  have := softCoulomb_eq_boys 1 √x
  --> this : softCoulomb 1 √x = 2 * 1 / √Real.pi * boys 0 (1 ^ 2 * √x ^ 2)
  rw [softCoulomb_eq_erf _ (by positivity), Real.sq_sqrt p.le] at this
  --> this : erf (1 * √x) / √x = 2 * 1 / √Real.pi * boys 0 (1 ^ 2 * x)
  simp only [one_mul, one_pow] at this
  --> this : erf √x / √x = 2 * 1 / √Real.pi * boys 0 x
  rw [mul_div_assoc, this]; /-> ⊢ √Real.pi / 2 * (2 * 1 / √Real.pi * boys 0 x) = boys 0 x -/ field_simp
noncomputable def orb (G p : ℕ) := gto (he G p) (.toLp 2 fun k => hx G p k) 0
set_option maxHeartbeats 1000000 in
theorem upperB (h : Up.Facts) {G} (hG : G < 2) : (molecule 21 11 (nucleiOf 4 (fun b => ZZ (4*G+b)) fun b => XX (4*G+b))).groundEnergy ≤ upp G := by
  obtain ⟨h1,h2,h3,-⟩ := h
  --> h1 : ∀ G < 2, ∀ p < hn, 0 < he G p
  --> h2 : ∀ p < hn, ∀ q < hn, pa (pix p q) = max p q ∧ pb (pix p q) = min p q
  --> h3 : ∀ G < 2, ∀ s < 2, ∀ i < 11, 0 < uW G s i i
  have ps := h1 G hG
  --> ps : ∀ p < hn, 0 < he G p
  have T (p) (h : p < hn) : Trial (orb G p) := by have := ps p h; unfold orb; /-> this : 0 < he G p  ⊢ Trial (gto (he G p) (WithLp.toLp 2 fun k => hx G p ↑k) 0) -/ fun_prop (disch := assumption)
  have O (s) (hs : s < 2) : Orbitals (11-s) (combine hn (orb G) (uU G s)) := by
    refine orbitals_of_gramSchmidt T (uS G) (hC G s) (uW G s) (fun p hp q hq => ?_) (fun j _ i _ => ?_) (fun i p => ?_) fun i h => h3 G hG s hs i (by omega)
    --> p : ℕ;  hp : p < hn;  q : ℕ;  hq : q < hn  ⊢ ∫ (y : Space), orb G p y * orb G q y = uS G p q
    · rw [uS, prod_range]; /-> ⊢ ∫ (y : Space), orb G p y * orb G q y = ∏ i, o1 G p q ↑i -/ exact gto_overlap (add_pos (ps p hp) (ps q hq))
    --> j : ℕ;  x✝¹ : j < 11 - s;  i : ℕ;  x✝ : i ≤ j
    --> ⊢ uW G s i j = ∑ p ∈ range hn, hC G s j p * ∑ q ∈ range hn, uS G p q * hC G s i q - ∑ k ∈ range i, uW G s k j * uW G s k i / uW G s k k
    · rw [uW]; congr 1; /-> ⊢ (∑ k ∈ range i, if k < i then … else 0) = ∑ k ∈ range i, uW G s k j * uW G s k i / uW G s k k -/ exact sum_congr rfl fun k h => if_pos (mem_range.1 h)
    --> i p : ℕ
    --> ⊢ uU G s i p = (hC G s i p - ∑ k ∈ range i, uW G s k i / √(uW G s k k) * uU G s k p) / √(uW G s i i)
    · rw [uU]; congr 2; /-> ⊢ (∑ k ∈ range i, if k < i then … else 0) = ∑ k ∈ range i, uW G s k i / √(uW G s k k) * uU G s k p -/ exact sum_congr rfl fun k h => if_pos (mem_range.1 h)
  obtain ⟨t,P,n⟩ := occupy_spec (N := 21) (up := 11) (O 0 (by omega)) (O 1 (by omega)) rfl
  --> t : Trial (occupy 21 11 (combine hn (orb G) (uU G 0)) (combine hn (orb G) (uU G 1)))
  --> P : Pauli 11 (occupy 21 11 (combine hn (orb G) (uU G 0)) (combine hn (orb G) (uU G 1)))
  --> n : ∫ (x : Config 21), occupy 21 11 (combine hn (orb G) (uU G 0)) (combine hn (orb G) (uU G 1)) x ^ 2 = 1
  refine (regular_molecule _ _ _).groundEnergy_le ((smoothable_pauli 11).admits t P) (by rw [n]; norm_num) (le_of_eq ?_)
  --> ⊢ ….energy (occupy 21 11 (combine hn (orb G) (uU G 0)) (combine hn (orb G) (uU G 1))) = upp G * ∫ (x : Config 21), occupy 21 11 (combine hn (orb G) (uU G 0)) (combine hn (orb G) (uU G 1)) x ^ 2
  rw [n, mul_one, ← form_self, (elements_molecule _ _ _).density (up := 11) T (P := uP G 0) (Q := uP G 1) (O 0 (by omega)) (O 1 (by omega)) rfl (fun _ _ => rfl) (fun _ _ => rfl)]
  unfold upp
  refine congrArg₂ _ (congrArg₂ _ nuclearRepulsion_nucleiOf (sum_congr rfl fun p hp => sum_congr rfl fun q hq => congrArg _ ?_)) (congrArg (·/(2:ℝ)) (sum_congr rfl fun p hp => sum_congr rfl fun q hq => sum_congr rfl fun r hr => sum_congr rfl fun s hs => congrArg _ ?_))
  --> p : ℕ;  hp : p ∈ range hn;  q : ℕ;  hq : q ∈ range hn
  --> ⊢ form₁ (fun y => -(List.map (fun n => n.1 / ‖y - n.2‖) …).sum) (orb G p) (orb G q) = uH G p q
  · rw [mem_range] at hp hq
    --> hp : p < hn;  hq : q < hn
    have pp := add_pos (ps p hp) (ps q hq)
    --> pp : 0 < he G p + he G q
    have t1 := T p hp
    --> t1 : Trial (orb G p)
    have t2 := T q hq
    --> t2 : Trial (orb G q)
    have v (a) : uV G p q a = ∫ x, 1/‖x - !₂[XX a 0,XX a 1,XX a 2]‖*(orb G p x*orb G q x) := by
      unfold orb; rw [gto_coulomb pp]
      --> ⊢ uV G p q a = 2 * Real.pi / (he G p + he G q) * hermiteSum (he G p) (WithLp.toLp 2 fun k => hx G p ↑k) 0 (he G q) (WithLp.toLp 2 fun k => hx G q ↑k) 0 fun t => hermiteCoulomb 0 (he G p + he G q) t (productCentre (he G p) (WithLp.toLp 2 fun k => hx G p ↑k) (he G q) (WithLp.toLp 2 fun k => hx G q ↑k) - !₂[XX a 0, XX a 1, XX a 2])
      simp [hermiteSum, hermiteCoulomb_zero, uV, b0_eq, uK, uX, productCentre, sum_range_succ, prod_range_succ]; ring
    have k (k : Fin 3) : uT G p q k = ∫ x, pd (QM.unit k) (orb G p) x*pd (QM.unit k) (orb G q) x := by
      unfold orb; rw [gto_slopes pp, uT, prod_range]; /-> ⊢ (∏ i, if ↑i = ↑k then qm_slopes (he G p) (hx G p ↑i) 0 (he G q) (hx G q ↑i) 0 else o1 G p q ↑i) = ∏ j, if j = k then qm_slopes (he G p) ((WithLp.toLp 2 fun k => hx G p ↑k).ofLp j) (0 j) (he G q) ((WithLp.toLp 2 fun k => hx G q ↑k).ofLp j) (0 j) else qm_overlap (he G p) ((WithLp.toLp 2 fun k => hx G p ↑k).ofLp j) (0 j) (he G q) ((WithLp.toLp 2 fun k => hx G q ↑k).ofLp j) (0 j) -/ simp [o1, Fin.ext_iff]
    rw [uH, sum_range]
    --> ⊢ … = ∑ i, uT G p q ↑i / 2 - ∑ b ∈ range 4, ZZ (4 * G + b) * uV G p q (4 * G + b)
    simp only [v, k, form₁, sum_nucleiOf, ← integral_div, ← integral_const_mul]
    rw [← integral_finsetSum _ fun _ _ => by fun_prop, ← integral_finsetSum _ fun _ _ => by fun_prop, ← integral_sub (by fun_prop) (by fun_prop)]
    --> ⊢ ∫ (x : Space), ∑ k, pd (unit k) (orb G p) x * pd (unit k) (orb G q) x / 2 + (-∑ x_1 ∈ range 4, ZZ (4 * G + x_1) / ‖x - !₂[XX (4 * G + x_1) 0, XX (4 * G + x_1) 1, XX (4 * G + x_1) 2]‖) * (orb G p x * orb G q x) = ∫ (a : Space), ∑ i, pd (unit i) (orb G p) a * pd (unit i) (orb G q) a / 2 - ∑ i ∈ range 4, ZZ (4 * G + i) * (1 / ‖a - !₂[XX (4 * G + i) 0, XX (4 * G + i) 1, XX (4 * G + i) 2]‖ * (orb G p a * orb G q a))
    congr 1; ext x; simp only [sum_range_succ, sum_range_zero]; ring
  --> p : ℕ;  hp : p ∈ range hn;  q : ℕ;  hq : q ∈ range hn;  r : ℕ;  hr : r ∈ range hn;  s : ℕ
  --> hs : s ∈ range hn
  --> ⊢ ∫ (y : Space) (z : Space), (orb G p * orb G q) y * (orb G r * orb G s) z / ‖y - z‖ = (fun I J => if J ≤ I then eri G (pa I) (pb I) (pa J) (pb J) else 0) (max (pix p q) (pix r s)) (min (pix p q) (pix r s))
  · rw [mem_range] at hp hq hr hs
    --> hp : p < hn;  hq : q < hn;  hr : r < hn;  hs : s < hn
    have E {p q r s} (hp : p < hn) (hq : q < hn) (hr : r < hn) (hs : s < hn) : eri G p q r s = ∫ x, ∫ y, orb G p x*orb G q x*(orb G r y*orb G s y)/‖x-y‖ := by
      unfold orb; rw [gto_repulsion (add_pos (ps p hp) (ps q hq)) (add_pos (ps r hr) (ps s hs))]
      simp [hermiteSum, hermiteCoulomb_zero, eri, b0_eq, uK, uX, productCentre, sum_range_succ, prod_range_succ]
      generalize boys 0 _ = b
      --> b : ℝ  ⊢ (long)
      generalize he G p+he G q = u
      --> u : ℝ  ⊢ (long)
      generalize he G r+he G s = v
      --> v : ℝ  ⊢ (long)
      ring
    have sy (p q r s) : eri G p q r s = eri G r s p q := by
      simp only [eri, sub_sq_comm (uX G r s _)]
      generalize he G p+he G q = u
      --> u : ℝ
      --> ⊢ 2 * Real.pi ^ 2 * √(Real.pi / (u + (he G r + he G s))) * uK G p q * uK G r s * b0 (u * (he G r + he G s) / (u + (he G r + he G s)) * ∑ k ∈ range 3, (uX G p q k - uX G r s k) ^ 2) = 2 * Real.pi ^ 2 * √(Real.pi / (he G r + he G s + u)) * uK G r s * uK G p q * b0 ((he G r + he G s) * u / (he G r + he G s + u) * ∑ x ∈ range 3, (uX G p q x - uX G r s x) ^ 2)
      generalize he G r+he G s = v
      --> v : ℝ
      --> ⊢ 2 * Real.pi ^ 2 * √(Real.pi / (u + v)) * uK G p q * uK G r s * b0 (u * v / (u + v) * …) = 2 * Real.pi ^ 2 * √(Real.pi / (v + u)) * uK G r s * uK G p q * b0 (v * u / (v + u) * …)
      rw [add_comm v, mul_comm v]; /-> ⊢ … = 2 * Real.pi ^ 2 * √(Real.pi / (u + v)) * uK G r s * uK G p q * b0 (u * v / (u + v) * …) -/ ring
    have m (p q x) : orb G (max p q) x*orb G (min p q) x = orb G p x*orb G q x := by rcases le_total p q with h | h <;> simp [h, mul_comm]
    trans eri G (pa (pix p q)) (pb (pix p q)) (pa (pix r s)) (pb (pix r s))
    --> ⊢ … = eri G (pa (pix p q)) (pb (pix p q)) (pa (pix r s)) (pb (pix r s))
    · simp only [h2 p hp q hq, h2 r hr s hs]
      --> ⊢ … = eri G (max p q) (min p q) (max r s) (min r s)
      rw [E (by omega) (by omega) (by omega) (by omega)]; /-> ⊢ … = ∫ (x : Space) (y : Space), orb G (max p q) x * orb G (min p q) x * (orb G (max r s) y * orb G (min r s) y) / ‖x - y‖ -/ simp only [m, Pi.mul_apply]
    --> ⊢ eri G (pa (pix p q)) (pb (pix p q)) (pa (pix r s)) (pb (pix r s)) = …
    rcases le_total (pix p q) (pix r s) with h | h
    --> h : pix p q ≤ pix r s
    · rw [sy]; /-> ⊢ eri G (pa (pix r s)) (pb (pix r s)) (pa (pix p q)) (pb (pix p q)) = … -/ simp [h]
    --> h : pix r s ≤ pix p q
    · simp [h]
end
end

-- Module Main
def Main.Facts : Prop :=
  ((Numerics.«gh») < (0.1 : ℝ)) ∧
  (∀ «a» : ℕ, «a» < (8 : ℕ) → (∀ «l» : ℕ, «l» < (Numerics.«nL» «a») → (∀ «k» : ℕ, «k» < (Numerics.«nF» «a» «l») → ((Numerics.«fil» «a» «k» «l» (Numerics.«nM» «a»)) = (0 : ℝ))))) ∧
  ((-(9.7741 : ℝ)) ≤ ((((Numerics.«low» (0 : ℕ))) - ((Numerics.«upp» (1 : ℕ)))))) ∧
  (((((Numerics.«upp» (0 : ℕ))) - ((Numerics.«low» (1 : ℕ))))) < (9.8630 : ℝ)) ∧
  True
theorem Facts.N (h : _root_.Facts) : N.Facts := …  -- left out, as it's much like another proof
theorem Facts.Up (h : _root_.Facts) : Up.Facts := …  -- left out, as it's much like another proof
theorem Facts.Main (h : _root_.Facts) : Main.Facts := …  -- left out, as it's much like another proof
section
theorem main : Facts → Claim (-9.7741) ∧ ¬Claim (9.8630) := by
  intro h
  --> h : Facts
  obtain ⟨s,f,x,y,-⟩ := h.Main
  --> s : Numerics.gh < 0.1
  --> f : ∀ a < 8, ∀ l < Numerics.nL a, ∀ k < Numerics.nF a l, Numerics.fil a k l (Numerics.nM a) = 0
  --> x : -9.7741 ≤ Numerics.low 0 - Numerics.upp 1;  y : Numerics.upp 0 - Numerics.low 1 < 9.8630
  have a : _ ≤ (molecule 21 11 geometryA).groundEnergy := lowerB h.N s f (G := 0) (by omega)
  --> a : Numerics.low 0 ≤ (molecule 21 11 geometryA).groundEnergy
  have b : _ ≤ (molecule 21 11 geometryB).groundEnergy := lowerB h.N s f (G := 1) (by omega)
  --> b : Numerics.low 1 ≤ (molecule 21 11 geometryB).groundEnergy
  have c : (molecule 21 11 geometryA).groundEnergy ≤ _ := upperB h.Up (G := 0) (by omega)
  --> c : (molecule 21 11 geometryA).groundEnergy ≤ Numerics.upp 0
  have d : (molecule 21 11 geometryB).groundEnergy ≤ _ := upperB h.Up (G := 1) (by omega)
  --> d : (molecule 21 11 geometryB).groundEnergy ≤ Numerics.upp 1
  unfold Claim quantity
  --> ⊢ -9.7741 ≤ (molecule 21 11 geometryA).groundEnergy - (molecule 21 11 geometryB).groundEnergy ∧ ¬9.8630 ≤ (molecule 21 11 geometryA).groundEnergy - (molecule 21 11 geometryB).groundEnergy
  exact ⟨by linarith, not_le.2 (by linarith)⟩
end
```
